# Be₂²⁺: second level: bounds proved in Lean

## Problem

I want rigorous lower and upper bounds on the second lowest energy level, in hartree, of Be₂²⁺ with its nuclei 2.8 bohr apart, among states with the symmetry ¹Σu⁺ (total spin 0, orbital angular momentum 0 about the axis, even under reflection in a plane that contains the axis, odd under inversion). Each multiplet counts as one level. The Hamiltonian is the nonrelativistic Coulomb one, with fixed point nuclei, and the energy includes their repulsion. The Lean file below gives their positions in bohr.

## Result

The exact value is between -40.8797 and -27.66981. The bounds differ by 32% of the size of the lower one.

## The claim in Lean 4

```lean
import Mathlib

open MeasureTheory

abbrev Space := EuclideanSpace ℝ (Fin 3)

/-- `N` quantum particles: their masses, their potential energy, and a condition on their wave function. -/
structure Particles (N : ℕ) where
  mass : Fin N → ℝ
  potential : (Fin N → Space) → ℝ
  Allowed : ((Fin N → Space) → ℝ) → Prop

def Particles.IsState {N : ℕ} (S : Particles N) (ψ : (Fin N → Space) → ℝ) : Prop :=
  ContDiff ℝ (⊤ : ℕ∞) ψ ∧ HasCompactSupport ψ ∧ S.Allowed ψ ∧ ∫ x, ψ x ^ 2 = 1

noncomputable def kinetic {N : ℕ} (mass : Fin N → ℝ) (ψ : (Fin N → Space) → ℝ)
    (x : Fin N → Space) : ℝ :=
  ∑ i, ∑ k, fderiv ℝ ψ x (Pi.single i (EuclideanSpace.single k 1)) ^ 2 / (2 * mass i)

noncomputable def Particles.energy {N : ℕ} (S : Particles N) (ψ : (Fin N → Space) → ℝ) : ℝ :=
  ∫ x, (kinetic S.mass ψ x + S.potential x * ψ x ^ 2)

noncomputable def Particles.groundEnergy {N : ℕ} (S : Particles N) : ℝ :=
  sInf (S.energy '' {ψ | S.IsState ψ})

/-- The Pauli principle for electrons, of which the first `up` have spin up and the rest spin down. -/
def Pauli {N : ℕ} (up : ℕ) (ψ : (Fin N → Space) → ℝ) : Prop :=
  ∀ i j : Fin N, i ≠ j → (i.val < up ↔ j.val < up) → ∀ x, ψ (x ∘ Equiv.swap i j) = -ψ x

/-- The Coulomb energy of electrons at `x`, among nuclei given as (charge, position). -/
noncomputable def coulomb {N : ℕ} (nuclei : List (ℝ × Space)) (x : Fin N → Space) : ℝ :=
  ∑ i, ((∑ j ∈ Finset.Iio i, 1 / ‖x i - x j‖) - (nuclei.map fun n => n.1 / ‖x i - n.2‖).sum)

/-- The Coulomb repulsion of the nuclei, with each pair counted once. -/
noncomputable def nuclearRepulsion : List (ℝ × Space) → ℝ
  | [] => 0
  | n :: rest => (rest.map fun m => n.1 * m.1 / ‖n.2 - m.2‖).sum + nuclearRepulsion rest

/-- `N` electrons, `up` of them with spin up, among fixed nuclei. -/
noncomputable def molecule (N up : ℕ) (nuclei : List (ℝ × Space)) : Particles N where
  mass _ := 1
  potential x := coulomb nuclei x + nuclearRepulsion nuclei
  Allowed := Pauli up

/-- The same particles, with a further condition on their wave function. -/
def Particles.restrict {N : ℕ} (S : Particles N) (P : ((Fin N → Space) → ℝ) → Prop) : Particles N :=
  { S with Allowed := fun ψ => S.Allowed ψ ∧ P ψ }

/-- The same particles, with `V` added to their potential energy. -/
def Particles.perturb {N : ℕ} (S : Particles N) (V : (Fin N → Space) → ℝ) : Particles N :=
  { S with potential := fun x => S.potential x + V x }

/-- The energy levels, by the min-max principle. They are counted from 0, with multiplicity. -/
noncomputable def Particles.level {N : ℕ} (S : Particles N) (k : ℕ) : ℝ :=
  sInf {E | ∃ ψ : Fin (k + 1) → (Fin N → Space) → ℝ, ∀ c : Fin (k + 1) → ℝ, ∑ a, c a ^ 2 = 1 →
    S.IsState (∑ a, c a • ψ a) ∧ S.energy (∑ a, c a • ψ a) ≤ E}

noncomputable def mean {N : ℕ} (f ψ : (Fin N → Space) → ℝ) : ℝ :=
  ∫ x, f x * ψ x ^ 2

/-- The value of `A` in the ground state, or its least value if there are several: the lower limit of
`A ψ` as the energy of `ψ` tends to the lowest. -/
noncomputable def Particles.groundValue {N : ℕ} (S : Particles N) (A : ((Fin N → Space) → ℝ) → ℝ) : ℝ :=
  sSup {a | ∃ ε > 0, ∀ ψ, S.IsState ψ → S.energy ψ ≤ S.groundEnergy + ε → a ≤ A ψ}

/-- Fock's condition that the spin can't be raised. With `Pauli up`, it makes the total spin exactly `up - N / 2`. -/
def PureSpin {N : ℕ} (up : ℕ) (ψ : (Fin N → Space) → ℝ) : Prop :=
  ∀ j : Fin N, up ≤ j.val → ∀ x, ψ x = ∑ i : Fin N with i.val < up, ψ (x ∘ Equiv.swap i j)

/-- Applying `g` to all the positions at once multiplies `ψ` by `s`. -/
def HasSign {N : ℕ} (g : Space → Space) (s : ℝ) (ψ : (Fin N → Space) → ℝ) : Prop :=
  ∀ x, ψ (g ∘ x) = s * ψ x

noncomputable def rotateAboutZ (θ : ℝ) (r : Space) : Space :=
  !₂[Real.cos θ * r 0 - Real.sin θ * r 1, Real.sin θ * r 0 + Real.cos θ * r 1, r 2]

/-- `ψ` combines only the total orbital angular momenta `m` and `-m` about the z axis. -/
def HasAxialMomentum {N : ℕ} (m : ℕ) (ψ : (Fin N → Space) → ℝ) : Prop :=
  ∀ θ x, ψ (rotateAboutZ θ ∘ x) + ψ (rotateAboutZ (-θ) ∘ x) = 2 * Real.cos (m * θ) * ψ x

noncomputable def nuclei : List (ℝ × Space) :=
  [(4, !₂[0, 0, -1.4]), (4, !₂[0, 0, 1.4])]

noncomputable def states : Particles 6 :=
  (molecule 6 3 nuclei).restrict fun ψ =>
    PureSpin 3 ψ ∧
    HasAxialMomentum 0 ψ ∧
    HasSign (fun r => !₂[r 0, -r 1, r 2]) 1 ψ ∧
    HasSign (fun r => -r) (-1) ψ

noncomputable def quantity : ℝ :=
  states.level 1

def Claim (bound : ℝ) : Prop :=
  bound ≤ quantity
```

## Numerical facts

These assertions were checked in ball arithmetic. The proof assumes them, as the proposition `Facts` about exact real numbers, with their definitions in the namespace `Numerics`. A body of `...` stands for an array in the certificate.

```python
def al(i:Nat)->Real: ...
def ze(i:Nat)->Real: ...
def cf(o:Nat,i:Nat)->Real: ...
def kb(i:Nat)->Real: ...
def kw(i:Nat)->Real: ...
def ke(i:Nat)->Real: ...
def kq(i:Nat)->Real: ...
def gk(i:Nat)->Real: ...
def gc(i:Nat)->Real: ...
def par(i:Nat)->Real: ...
def ov(a:Real,b:Real,d:Real)->Real:
    return exp(-(a*b/(a+b))*d)*sqrt(pi/(a+b))**3
def co(q:Real,d:Real)->Real:
    return 2/sqrt(pi)*sqrt(q)*boys(0,q*d)
@table(30,30)
def sp(i:Nat,j:Nat)->Real:
    return ov(al(i),al(j),(ze(i)-ze(j))**2)
def ce(i:Nat,j:Nat)->Real:
    return (al(i)*ze(i)+al(j)*ze(j))/(al(i)+al(j))
@table(5,5)
def oS(a:Nat,b:Nat)->Real:
    return sum(cf(a,i)*cf(b,j)*sp(i,j) for i in range(30) for j in range(30))
@table(3,5,5)
def oT(k:Nat,a:Nat,b:Nat)->Real:
    return sum(cf(a,i)*cf(b,j)*(4*al(i)*al(j)*sp(i,j)*(((ce(i,j)-ze(i))*(ce(i,j)-ze(j)) if k==2 else 0)+1/(2*(al(i)+al(j))))) for i in range(30) for j in range(30))
def oV(z:Real,a:Nat,b:Nat)->Real:
    return sum(cf(a,i)*cf(b,j)*(sp(i,j)*co(al(i)+al(j),(ce(i,j)-z)**2)) for i in range(30) for j in range(30))
@table(5,5)
def oN(a:Nat,b:Nat)->Real:
    return 4*oV(-1.4,a,b)+4*oV(1.4,a,b)
@table(30,30,30,30)
def er(i:Nat,j:Nat,k:Nat,l:Nat)->Real:
    return sp(i,j)*sp(k,l)*co((al(i)+al(j))*(al(k)+al(l))/((al(i)+al(j))+(al(k)+al(l))),(ce(i,j)-ce(k,l))**2)
@table(5,5,5,5)
def oR(a:Nat,b:Nat,c:Nat,d:Nat)->Real:
    return sum(cf(a,i)*cf(b,j)*sum(cf(c,k)*cf(d,l)*er(i,j,k,l) for k in range(30) for l in range(30)) for i in range(30) for j in range(30))
def pm(p:Nat,i:Nat,v:Nat)->Nat:
    return v if (p+i*(1+p//3))%3==2 else (p+i*(1+p//3))%3
def oc(t:Nat,p:Nat,i:Nat)->Nat:
    return pm(p%6,i,2 if p<36 else t) if i<3 else pm(p//6%6,i,t if p<36 else 2)
def sg(p:Nat)->Real:
    return 1 if p//3%2==p//18%2 else -1
def mS(s:Nat,t:Nat)->Real:
    return sum(sg(p)*sg(q)*prod(oS(oc(s,p,l),oc(t,q,l)) for l in range(6)) for p in range(72) for q in range(72))
def mT(s:Nat,t:Nat,i:Nat,k:Nat)->Real:
    return sum(sg(p)*sg(q)*prod(oT(k,oc(s,p,l),oc(t,q,l)) if l==i else oS(oc(s,p,l),oc(t,q,l)) for l in range(6)) for p in range(72) for q in range(72))
def mN(s:Nat,t:Nat,i:Nat)->Real:
    return sum(sg(p)*sg(q)*prod(oN(oc(s,p,l),oc(t,q,l)) if l==i else oS(oc(s,p,l),oc(t,q,l)) for l in range(6)) for p in range(72) for q in range(72))
def mR(s:Nat,t:Nat,i:Nat,j:Nat)->Real:
    return sum(sg(p)*sg(q)*(oR(oc(s,p,i),oc(t,q,i),oc(s,p,j),oc(t,q,j))*prod(1 if l==i or l==j else oS(oc(s,p,l),oc(t,q,l)) for l in range(6))) for p in range(72) for q in range(72))
def mV(s:Nat,t:Nat)->Real:
    return sum(sum(mR(s,t,i,j) if j<i else 0 for j in range(6))-mN(s,t,i) for i in range(6))+40/7*mS(s,t)
def mM(s:Nat,t:Nat)->Real:
    return (-27.66982)*mS(s,t)-(sum(mT(s,t,i,k)/2 for i in range(6) for k in range(3))+mV(s,t))
def ww(r:Real)->Real:
    return sum(kw(i)*ov(kb(i),kb(i),r**2) for i in range(3))
def uu(r:Real)->Real:
    return sum(kw(i)*kq(i)*ov(kb(i),ke(i),r**2) for i in range(3))
def cc(r:Real)->Real:
    return sum(kw(i)*kq(i)**2*ov(ke(i),ke(i),r**2) for i in range(3))
def gg(n:Nat,r:Real)->Real:
    return sum(gc(i)*gk(i)**n*exp(-gk(i)*r) for i in range(30))
def tl(i:Nat)->Real:
    return -(gk(i)**2)/2-2*par(2)-par(0)+min(0,gk(i)-2*par(1))/1.4
def cell(l:Real,h:Real)->Real:
    return gg(1,h)+l*(uu(h)-par(0))*gg(0,h)-h*gg(2,l)/2-(4+h*(par(2)+par(1)/(2.8-h)))*gg(0,l)-max(0,4-l*uu(h))*gg(0,2.8-h)
assert all(0<al(i) and al(29-i)==al(i) and ze(29-i)==-ze(i) and all(cf(o,29-i)==(1 if o==0 or o==2 else -1)*cf(o,i) for o in range(5)) for i in range(30))
assert all(0<kb(i) and 0<kw(i) and 0<ke(i) and 0<kq(i) for i in range(3))
assert all(0<gc(i) and 0<gk(i) and ((0<=tl(i) and gk(i)<=par(3)) or (tl(i)<=0 and par(3)<=gk(i))) for i in range(30))
assert par(0)<0 and 0<=par(1) and 0.039<=par(2) and 0<=sum(gc(i)*exp(-gk(i)*1.4)*tl(i) for i in range(30))
assert sum(kw(i)*sqrt(pi/(kb(i)+kb(i)))**3/(kb(i)/2) for i in range(3))<=200
assert all((real(i)+1)/20000*ww(real(i)/20000)<=1 for i in range(4000001))
assert all(4<=par(1)+(1.4+real(i)/20000)*(par(2)+uu(1.4+(real(i)+1)/20000)) for i in range(4000001))
assert all(0<=cell(real(i)/1000000,(real(i)+1)/1000000) for i in range(1400001))
assert -40.8797<=show(6*par(0)-3*ww(0)-cc(0)-cc(2.8)+40/7)
assert 0<mS(3,3) and mS(3,4)**2<mS(3,3)*mS(4,4) and 0<mM(3,3) and mM(3,4)**2<mM(3,3)*mM(4,4)
```

The certificate's arrays, by value or by size: al: 30; ze: 30; cf: 5 × 30; kb = [3.3205793985286345, 0.46880730895585526, 0.026542491496183648]; kw = [3.895753002112559, 0.10150217459015363, 0.0005893170426642433]; ke = [2.087500822319408, 0.4425986049758099, 0.026434771565982815]; kq = [1.5713292865677488, 2.872647555175713, 2.7960132726227798]; gk: 30; gc: 30; par = [-3.8729182722637736, 0.7433930709457687, 0.17950876918018227, 2.5573684210526313].

The calls to `show` printed:

```text
[-40.87961332545931187681665 +/- 3.43e-24]
```

## Proof

Comments that start with `-->` or `/->` are Lean's own output: what is new in the first goal and its hypotheses before the next tactic, apart from very long entries. In them, … is a subterm that hasn't changed since that goal or hypothesis was last shown.

```lean
noncomputable section
set_option maxHeartbeats 2000000
set_option maxRecDepth 8000
open Numerics Real Finset
section
variable {α:Type} [MeasureSpace α] {f g:α→ℝ} {a b:ℝ}
def HI (f:α→ℝ) (a:ℝ) : Prop := Integrable f ∧ ∫ x,f x=a
lemma HI.cg (h:HI f a) (e:∀x,g x=f x) (v:b=a) : HI g b := by rwa [funext e,v]
lemma HI.add (h:HI f a) (k:HI g b) : HI (fun x=>f x+g x) (a+b) := ⟨h.1.add k.1,by rw [integral_add h.1 k.1,h.2,k.2]⟩
lemma HI.sub (h:HI f a) (k:HI g b) : HI (fun x=>f x-g x) (a-b) := ⟨h.1.sub k.1,by rw [integral_sub h.1 k.1,h.2,k.2]⟩
lemma HI.mul (h:HI f a) (c:ℝ) : HI (fun x=>c*f x) (c*a) := ⟨h.1.const_mul c,by rw [integral_const_mul,h.2]⟩
lemma HI.div (h:HI f a) (c:ℝ) : HI (fun x=>f x/c) (a/c) := ⟨h.1.div_const c,by rw [integral_div,h.2]⟩
lemma hi (h:Integrable f) : HI f (∫x,f x) := ⟨h,rfl⟩
lemma HI.sum {ι:Type} (s:Finset ι) {f:ι→α→ℝ} {a:ι→ℝ} (h:∀i∈s,HI (f i) (a i)) : HI (fun x=>∑i∈s,f i x) (∑i∈s,a i) := …  -- left out, as it's much like another proof
lemma HI.le (h:HI f a) (k:HI g b) (l:∀x,f x ≤ g x) : a ≤ b := by rw [←h.2,←k.2];exact integral_mono h.1 k.1 l
lemma HI.bil {s:Finset ℕ} (c d:ℕ→ℝ) (w:α→ℝ) (f g:ℕ→α→ℝ) {v:ℕ→ℕ→ℝ} (h:∀i∈s,∀j∈s,HI (fun x=>w x*(f i x*g j x)) (v i j)) :
 HI (fun x=>w x*((∑i∈s,c i*f i x)*∑j∈s,d j*g j x)) (∑i∈s,∑j∈s,c i*d j*v i j) := by
 refine (HI.sum s fun i m=>HI.sum s fun j n=>(h i m j n).mul (c i*d j)).cg (fun x=>?_) rfl
 --> x : α  ⊢ … = ∑ i ∈ s, ∑ i_1 ∈ s, c i * d i_1 * (w x * (f i x * g i_1 x))
 rw [sum_mul_sum];simp only [mul_sum];/-> ⊢ ∑ x_1 ∈ s, ∑ i ∈ s, w x * (c x_1 * f x_1 x * (d i * g i x)) = … -/ exact sum_congr rfl fun _ _=>sum_congr rfl fun _ _=>by ring
lemma HI.bi {s:Finset ℕ} (c d:ℕ→ℝ) (f g:ℕ→α→ℝ) {v:ℕ→ℕ→ℝ} (h:∀i∈s,∀j∈s,HI (fun x=>f i x*g j x) (v i j)) :
 HI (fun x=>(∑i∈s,c i*f i x)*∑j∈s,d j*g j x) (∑i∈s,∑j∈s,c i*d j*v i j) := by
 simpa only [one_mul] using HI.bil (s:=s) (v:=v) c d (fun _=>1) f g (by simpa only [one_mul] using h)
lemma HI.pi [SigmaFinite (volume:Measure α)] {n} {f:Fin n→α→ℝ} {a:Fin n→ℝ} (h:∀i,HI (f i) (a i)) : HI (fun x:Fin n→α=>∏i,f i (x i)) (∏i,a i) := …  -- left out, as it's much like another proof
def hh (q D t:ℝ) := exp (-(q*t^2/(q+t^2))*D)*(√q/√(q+t^2))^3
lemma hhI {q:ℝ} (hq:0<q) (D:ℝ) : IntegrableOn (hh q D) (Set.Ioi 0) ∧ ∫t in Set.Ioi 0,hh q D t=√q*boys 0 (q*D) := by
 let f:=fun t:ℝ=>t/√(q+t^2)
 have p (t:ℝ):0<q+t^2:=by positivity
 have d (t:ℝ):HasDerivAt f (q/√(q+t^2)^3) t:=by
  refine ((hasDerivAt_id' t).div (((hasDerivAt_pow 2 t).const_add q).sqrt (p t).ne') (by positivity)).congr_deriv ?_
  --> ⊢ (1 * √(q + t ^ 2) - t * (↑2 * t ^ (2 - 1) / (2 * √(q + t ^ 2)))) / √(q + t ^ 2) ^ 2 = q / √(q + t ^ 2) ^ 3
  have:=sq_sqrt (p t).le
  --> this : √(q + t ^ 2) ^ 2 = q + t ^ 2
  norm_num;field_simp;/-> ⊢ √(q + t ^ 2) ^ 2 - t ^ 2 = q -/ linarith
 have m:=(strictMono_of_hasDerivAt_pos d fun t=>by positivity).injective.injOn (s:=Set.Ioi 0)
 --> m : Set.InjOn f (Set.Ioi 0)
 have im:f '' Set.Ioi 0=Set.Ioo 0 1:=by
  ext u;constructor
  --> u : ℝ  ⊢ u ∈ f '' Set.Ioi 0 → u ∈ Set.Ioo 0 1
  · rintro ⟨t,(h:0<t),rfl⟩
    --> t : ℝ;  h : 0 < t  ⊢ f t ∈ Set.Ioo 0 1
    exact ⟨by positivity,(div_lt_one (by positivity)).2 (lt_sqrt_of_sq_lt (by linarith))⟩
  --> u : ℝ  ⊢ u ∈ Set.Ioo 0 1 → u ∈ f '' Set.Ioi 0
  · rintro ⟨h,k⟩
    --> h : 0 < u;  k : u < 1
    have z:0<1-u^2:=by nlinarith
    refine ⟨u*√(q/(1-u^2)),Set.mem_Ioi.2 (by positivity),?_⟩
    --> ⊢ f (u * √(q / (1 - u ^ 2))) = u
    have:q+(u*√(q/(1-u^2)))^2=q/(1-u^2):=by rw [mul_pow,sq_sqrt (by positivity)];field_simp;/-> ⊢ 1 - u ^ 2 + u ^ 2 = 1 -/ ring
    simp only [f,this];/-> ⊢ u * √(q / (1 - u ^ 2)) / √(q / (1 - u ^ 2)) = u -/ field_simp
 let g:=fun u:ℝ=>√q*exp (-(q*D)*u^2)
 have e (t:ℝ):|q/√(q+t^2)^3| • g (f t)=hh q D t:=by
  rw [abs_of_pos (by positivity)]
  --> ⊢ (q / √(q + t ^ 2) ^ 3) • g (f t) = hh q D t
  simp only [g,f,hh,div_pow,sq_sqrt (p t).le,smul_eq_mul]
  --> ⊢ q / √(q + t ^ 2) ^ 3 * (√q * rexp (-(q * D) * (t ^ 2 / (q + t ^ 2)))) = rexp (-(q * t ^ 2 / (q + t ^ 2)) * D) * (√q ^ 3 / √(q + t ^ 2) ^ 3)
  rw [pow_succ (√q) 2,sq_sqrt hq.le];/-> ⊢ … = … * (q * √q / √(q + t ^ 2) ^ 3) -/ ring_nf
 have A:=integrableOn_image_iff_integrableOn_abs_deriv_smul measurableSet_Ioi (fun t _=>(d t).hasDerivWithinAt) m g
 --> A : IntegrableOn g (f '' Set.Ioi 0) volume ↔ IntegrableOn (fun x => |q / √(q + x ^ 2) ^ 3| • g (f x)) (Set.Ioi 0) volume
 have B:=integral_image_eq_integral_abs_deriv_smul measurableSet_Ioi (fun t _=>(d t).hasDerivWithinAt) m g
 --> B : ∫ (x : ℝ) in f '' Set.Ioi 0, g x = ∫ (x : ℝ) in Set.Ioi 0, |q / √(q + x ^ 2) ^ 3| • g (f x)
 simp only [e,im] at A B
 --> A : IntegrableOn g (Set.Ioo 0 1) volume ↔ IntegrableOn (fun x => hh q D x) (Set.Ioi 0) volume
 --> B : ∫ (x : ℝ) in Set.Ioo 0 1, g x = ∫ (x : ℝ) in Set.Ioi 0, hh q D x
 refine ⟨A.1 ((by fun_prop:Continuous g).integrableOn_Icc.mono_set Set.Ioo_subset_Icc_self),?_⟩
 --> ⊢ ∫ (t : ℝ) in Set.Ioi 0, hh q D t = √q * boys 0 (q * D)
 rw [←B,←integral_Ioc_eq_integral_Ioo,←intervalIntegral.integral_of_le zero_le_one]
 --> ⊢ ∫ (x : ℝ) in 0..1, g x = √q * boys 0 (q * D)
 simp [g,boys]
lemma coul [SigmaFinite (volume:Measure α)] {d:α→ℝ} {q D S:ℝ} (hq:0<q) (mf:Measurable f) (md:Measurable d) (pf:∀x,0<f x) (pd:∀x,0 ≤ d x)
 (h:∀t:ℝ,0<t→HI (fun x=>f x*exp (-t^2*d x^2)) (S*hh q D t)) : HI (fun x=>1/d x*f x) (S*co q D) := by
 have ae:∀ᵐt:ℝ ∂volume.restrict (Set.Ioi 0),0<t:=ae_restrict_mem measurableSet_Ioi
 have I:Integrable (fun p:ℝ×α=>f p.2*exp (-p.1^2*d p.2^2)) ((volume.restrict (Set.Ioi 0)).prod volume):=by
  refine (integrable_prod_iff (Measurable.aestronglyMeasurable (by fun_prop))).2 ⟨ae.mono fun t p=>(h t p).1,((hhI hq D).1.const_mul S).congr (ae.mono fun t p=>?_)⟩
  --> t : ℝ;  p : 0 < t
  --> ⊢ (fun x => S * hh q D x) t = (fun x => ∫ (y : α), ‖f (x, y).2 * rexp (-(x, y).1 ^ 2 * d (x, y).2 ^ 2)‖) t
  simp only [←(h t p).2,norm_mul,norm_eq_abs,abs_exp,abs_of_pos (pf _)]
 have J:HI (fun x=>∫t:ℝ in Set.Ioi 0,f x*exp (-t^2*d x^2)) (S*(√q*boys 0 (q*D))):=by
  refine ⟨I.integral_prod_right,?_⟩
  --> ⊢ ∫ (x : α), (fun x => ∫ (t : ℝ) in Set.Ioi 0, f x * rexp (-t ^ 2 * d x ^ 2)) x = S * (√q * boys 0 (q * D))
  rw [←integral_integral_swap (f:=fun t x=>f x*exp (-t^2*d x^2)) I,integral_congr_ae (ae.mono fun t p=>(h t p).2),integral_const_mul,(hhI hq D).2]
 refine (J.mul (2/√π)).cg (fun x=>?_) (by unfold co;/-> ⊢ S * (2 / √π * √q * boys 0 (q * D)) = 2 / √π * (S * (√q * boys 0 (q * D))) -/ ring)
 --> x : α  ⊢ 1 / d x * f x = 2 / √π * ∫ (t : ℝ) in Set.Ioi 0, f x * rexp (-t ^ 2 * d x ^ 2)
 simp only [show ∀t:ℝ,-t^2*d x^2= -(d x^2)*t^2 from fun t=>by ring]
 --> ⊢ 1 / d x * f x = 2 / √π * ∫ (t : ℝ) in Set.Ioi 0, f x * rexp (-d x ^ 2 * t ^ 2)
 rw [integral_const_mul,integral_gaussian_Ioi,sqrt_div pi_pos.le,sqrt_sq (pd x)];/-> ⊢ 1 / d x * f x = 2 / √π * (f x * (√π / d x / 2)) -/ field_simp
end
def G (a:ℝ) (A x:Space) := exp (-a*‖x-A‖^2)
def zz (z:ℝ):Space := !₂[0,0,z]
lemma ns (x:Space):‖x‖^2=x 0^2+x 1^2+x 2^2:=by simp [EuclideanSpace.norm_sq_eq,Fin.sum_univ_three]
lemma zd (a b:ℝ):‖zz a-zz b‖^2=(a-b)^2:=by simp [ns,zz]
lemma HI.sp {f:Fin 3→ℝ→ℝ} {a:Fin 3→ℝ} (h:∀i,HI (f i) (a i)) : HI (fun x:Space=>∏i,f i (x i)) (∏i,a i) := …  -- left out, as it's much like another proof
lemma HI.sh {f:ℝ→ℝ} {a} (h:HI f a) (P:ℝ):HI (fun x=>f (x-P)) a:=⟨h.1.comp_sub_right P,(integral_sub_right_eq_self f P).trans h.2⟩
lemma Gp (a A x):G a A x=∏i,exp (-a*(x i-A i)^2):=by simp [G,ns,Fin.prod_univ_three,mul_add,exp_add]
section
variable {a b:ℝ} (ha:0<a) (hb:0<b)
include ha
lemma g0:HI (fun x:ℝ=>exp (-a*x^2)) √(π/a):=⟨integrable_exp_neg_mul_sq ha,integral_gaussian a⟩
lemma g2 (P A B:ℝ):HI (fun x:ℝ=>(x-A)*(x-B)*exp (-a*(x-P)^2)) (((P-A)*(P-B)+1/(2*a))*√(π/a)):=by
 have i0:=(g0 ha).1
 --> i0 : Integrable (fun x => rexp (-a * x ^ 2)) volume
 have i1:=integrable_mul_exp_neg_mul_sq ha
 --> i1 : Integrable (fun x => x * rexp (-a * x ^ 2)) volume
 have i2:=integrable_rpow_mul_exp_neg_mul_sq ha (s:=2) (by norm_num)
 --> i2 : Integrable (fun x => x ^ 2 * rexp (-a * x ^ 2)) volume
 let c:=2*P-A-B
 have I:Integrable fun x:ℝ=>(1-2*a*x*(x+c))*exp (-a*x^2):=
  ((((hi i0).sub ((hi i1).mul (2*a*c))).sub ((hi i2).mul (2*a))).cg (fun x=>by rw [rpow_two];ring) rfl).1
 have H:HI _ 0:=⟨I,integral_eq_zero_of_hasDerivAt_of_integrable (f:=fun x=>(x+c)*exp (-a*x^2)) (fun x=>(((hasDerivAt_id' x).add_const c).mul ((hasDerivAt_pow 2 x).const_mul (-a)).exp).congr_deriv (by norm_num;ring)) I (((hi i1).add ((hi i0).mul c)).cg (fun x=>by ring) rfl).1⟩
 --> H : HI (fun x => (1 - 2 * a * x * (x + c)) * rexp (-a * x ^ 2)) 0
 exact ((((g0 ha).mul ((P-A)*(P-B)+1/(2*a))).sub (H.div (2*a))).sh P).cg (fun x=>by simp only [c];field_simp;ring) (by simp)
lemma GI (A):HI (G a A) (√(π/a)^3):=(HI.sp fun i=>(g0 ha).sh (A i)).cg (Gp a A) (by rw [Fin.prod_const])
lemma G2 (P:Space) (k:Fin 3) (A B:ℝ):HI (fun x:Space=>(x k-A)*(x k-B)*G a P x) (((P k-A)*(P k-B)+1/(2*a))*√(π/a)^3):=by
 have h (i:Fin 3):HI (fun x:ℝ=>(if i=k then (x-A)*(x-B) else 1)*exp (-a*(x-P i)^2)) ((if i=k then (P i-A)*(P i-B)+1/(2*a) else 1)*√(π/a)):=by
  split_ifs;/-> h✝ : i = k  ⊢ HI (fun x => (x - A) * (x - B) * rexp (-a * (x - P.ofLp i) ^ 2)) (((P.ofLp i - A) * (P.ofLp i - B) + 1 / (2 * a)) * √(π / a)) -/ exacts [g2 ha _ _ _,((g0 ha).sh _).mul 1]
 exact (HI.sp h).cg (fun x=>by rw [prod_mul_distrib,Gp];simp) (by rw [prod_mul_distrib,Fin.prod_const];/-> ⊢ … * √(π / a) ^ 3 = (∏ x, if x = k then (P.ofLp x - A) * (P.ofLp x - B) + 1 / (2 * a) else 1) * √(π / a) ^ 3 -/ simp)
lemma ovh (t D:ℝ):ov a (t^2) D=√(π/a)^3*hh a D t:=by
 simp only [ov,hh,sqrt_div pi_pos.le];/-> ⊢ rexp (-(a * t ^ 2 / (a + t ^ 2)) * D) * (√π / √(a + t ^ 2)) ^ 3 = (√π / √a) ^ 3 * (rexp (-(a * t ^ 2 / (a + t ^ 2)) * D) * (√a / √(a + t ^ 2)) ^ 3) -/ field_simp
include hb
lemma GG (A B x):G a A x*G b B x=exp (-(a*b/(a+b))*‖A-B‖^2)*G (a+b) ((a+b)⁻¹ • (a • A+b • B)) x:=by
 simp only [G,←exp_add,ns];congr 1;simp;field_simp;ring
lemma GO (A B):HI (fun x=>G a A x*G b B x) (ov a b (‖A-B‖^2)):=((GI (add_pos ha hb) _).mul _).cg (GG ha hb A B) rfl
omit hb in
lemma GV (A B:Space):HI (fun x=>1/‖x-B‖*G a A x) (√(π/a)^3*co a (‖A-B‖^2)):=
 coul ha (by unfold G;fun_prop) (by fun_prop) (fun _=>exp_pos _) (fun _=>norm_nonneg _) fun t h=>(GO ha (pow_pos h 2) A B).cg (fun _=>rfl) (ovh ha _ _).symm
lemma GR (A B:Space):HI (fun x:Space×Space=>1/‖x.1-x.2‖*(G a A x.1*G b B x.2)) (√(π/a)^3*√(π/b)^3*co (a*b/(a+b)) (‖A-B‖^2)):=by
 refine coul (by positivity) (by unfold G;fun_prop) (by fun_prop) (fun _=>by unfold G;positivity) (fun _=>norm_nonneg _) fun t h=>?_
 --> t : ℝ;  h : 0 < t
 --> ⊢ HI (fun x => G a A x.1 * G b B x.2 * rexp (-t ^ 2 * ‖x.1 - x.2‖ ^ 2)) (√(π / a) ^ 3 * √(π / b) ^ 3 * hh (a * b / (a + b)) (‖A - B‖ ^ 2) t)
 have I:Integrable (fun x:Space×Space=>G a A x.1*G b B x.2*exp (-t^2*‖x.1-x.2‖^2)) (volume.prod volume):=
  ((GI ha A).1.mul_prod (GI hb B).1).mul_bdd (c:=1) (Continuous.aestronglyMeasurable (by fun_prop)) (.of_forall fun x=>by simp;/-> x : Space × Space  ⊢ 0 ≤ t ^ 2 * ‖x.1 - x.2‖ ^ 2 -/ positivity)
 refine ⟨I,(integral_prod _ I).trans ?_⟩
 --> ⊢ ∫ (x : Space) (y : Space), G a A (x, y).1 * G b B (x, y).2 * rexp (-t ^ 2 * ‖(x, y).1 - (x, y).2‖ ^ 2) = √(π / a) ^ 3 * √(π / b) ^ 3 * …
 have e (x:Space):∫y,G a A x*G b B y*exp (-t^2*‖x-y‖^2)=√(π/(b+t^2))^3*(G a A x*G (b*t^2/(b+t^2)) B x):=
  (((GO hb (pow_pos h 2) B x).mul (G a A x)).cg (fun y=>by simp only [G,norm_sub_rev x y];ring) (by simp only [G,ov,norm_sub_rev B x];ring)).2
 simp only [e]
 --> ⊢ ∫ (x : Space), √(π / (b + t ^ 2)) ^ 3 * (G a A x * G (b * t ^ 2 / (b + t ^ 2)) B x) = …
 rw [integral_const_mul,(GO ha (by positivity) A B).2,ov,hh]
 --> ⊢ √(π / (b + t ^ 2)) ^ 3 * (rexp (-(a * (b * t ^ 2 / (b + t ^ 2)) / (a + b * t ^ 2 / (b + t ^ 2))) * ‖A - B‖ ^ 2) * √(π / (a + b * t ^ 2 / (b + t ^ 2))) ^ 3) = √(π / a) ^ 3 * √(π / b) ^ 3 * (rexp (-(a * b / (a + b) * t ^ 2 / (a * b / (a + b) + t ^ 2)) * ‖A - B‖ ^ 2) * (√(a * b / (a + b)) / √(a * b / (a + b) + t ^ 2)) ^ 3)
 have e1:a+b*t^2/(b+t^2)=(a*b/(a+b)+t^2)*(a+b)/(b+t^2):=by field_simp;/-> ⊢ a * (b + t ^ 2) + b * t ^ 2 = a * b + t ^ 2 * (a + b) -/ ring
 rw [e1]
 --> ⊢ √(π / (b + t ^ 2)) ^ 3 * (rexp (-(a * (b * t ^ 2 / (b + t ^ 2)) / ((a * b / (a + b) + t ^ 2) * (a + b) / (b + t ^ 2))) * ‖A - B‖ ^ 2) * √(π / ((a * b / (a + b) + t ^ 2) * (a + b) / (b + t ^ 2))) ^ 3) = …
 have p:0<a*b/(a+b)+t^2:=by positivity
 generalize a*b/(a+b)+t^2=w at p
 --> w : ℝ;  p : 0 < w
 --> ⊢ √(π / (b + t ^ 2)) ^ 3 * (rexp (-(a * (b * t ^ 2 / (b + t ^ 2)) / (w * (a + b) / (b + t ^ 2))) * ‖A - B‖ ^ 2) * √(π / (w * (a + b) / (b + t ^ 2))) ^ 3) = √(π / a) ^ 3 * √(π / b) ^ 3 * (rexp (-(a * b / (a + b) * t ^ 2 / w) * ‖A - B‖ ^ 2) * (√(a * b / (a + b)) / √w) ^ 3)
 simp (disch:=positivity) only [sqrt_div,sqrt_mul]
 --> ⊢ (√π / √(b + t ^ 2)) ^ 3 * (… * (√π / (√w * √(a + b) / √(b + t ^ 2))) ^ 3) = (√π / √a) ^ 3 * (√π / √b) ^ 3 * (… * (√a * √b / √(a + b) / √w) ^ 3)
 field_simp
end
abbrev X:=Fin 6→Space
lemma one {f:Fin 6→Space→ℝ} {s v:Fin 6→ℝ} (W:Space→ℝ) (i) (h:∀l,HI (f l) (s l)) (k:∀l,HI (fun x=>W x*f l x) (v l)):
 HI (fun x:X=>W (x i)*∏l,f l (x l)) (∏l,if l=i then v l else s l):=by
 refine (HI.pi (f:=fun l x=>(if l=i then W x else 1)*f l x) fun l=>?_).cg (fun x=>by rw [prod_mul_distrib];simp) rfl
 --> l : Fin 6  ⊢ HI (fun x => (if l = i then W x else 1) * f l x) (if l = i then v l else s l)
 split_ifs;/-> h✝ : l = i  ⊢ HI (fun x => W x * f l x) (v l) -/ exacts [k l,by simpa using h l]
lemma two {f:Fin 6→Space→ℝ} {s:Fin 6→ℝ} {v} (i j) (n:j≠i) (h:∀l,HI (f l) (s l)) (k:HI (fun x:Space×Space=>1/‖x.1-x.2‖*(f i x.1*f j x.2)) v):
 HI (fun x:X=>1/‖x i-x j‖*∏l,f l (x l)) (v*∏l,if l=i∨l=j then 1 else s l):=by
 obtain ⟨j,rfl⟩:=Fin.exists_succAbove_eq n
 --> j : Fin 5;  n : i.succAbove j ≠ i
 --> k : HI (fun x => 1 / ‖x.1 - x.2‖ * (f i x.1 * f (i.succAbove j) x.2)) v
 --> ⊢ HI (fun x => 1 / ‖x i - x (i.succAbove j)‖ * ∏ l, f l (x l)) (v * ∏ l, if l = i ∨ l = i.succAbove j then 1 else s l)
 have r:=HI.pi fun l=>h (i.succAbove (j.succAbove l))
 --> r : HI (fun x => ∏ i_1, f (i.succAbove (j.succAbove i_1)) (x i_1)) (∏ i_1, s (i.succAbove (j.succAbove i_1)))
 let e:X≃ᵐ(Space×Space)×(Fin 4→Space):=((MeasurableEquiv.piFinSuccAbove (fun _=>Space) i).trans ((MeasurableEquiv.refl Space).prodCongr (MeasurableEquiv.piFinSuccAbove (fun _=>Space) j))).trans MeasurableEquiv.prodAssoc.symm
 have m:MeasurePreserving e:=(volume_preserving_prodAssoc.symm _).comp (((MeasurePreserving.id volume).prod (volume_preserving_piFinSuccAbove (fun _=>Space) j)).comp (volume_preserving_piFinSuccAbove (fun _=>Space) i))
 have H {F:Space×Space→ℝ} {g:(Fin 4→Space)→ℝ} {a b} (p:HI F a) (q:HI g b):HI (fun x:X=>F (x i,x (i.succAbove j))*g (fun l=>x (i.succAbove (j.succAbove l)))) (a*b):=
  ⟨m.integrable_comp_of_integrable (p.1.mul_prod q.1),(m.integral_comp' (fun z=>F z.1*g z.2)).trans ((integral_prod_mul F g).trans (by rw [p.2,q.2]))⟩
 refine (H k r).cg (fun x=>?_) ?_ <;> rw [Fin.prod_univ_succAbove _ i,Fin.prod_univ_succAbove _ j]
 --> x : X
 --> ⊢ 1 / ‖x i - x (i.succAbove j)‖ * (f i (x i) * (f (i.succAbove j) (x (i.succAbove j)) * ∏ i_1, f (i.succAbove (j.succAbove i_1)) (x (i.succAbove (j.succAbove i_1))))) = 1 / ‖(x i, x (i.succAbove j)).1 - (x i, x (i.succAbove j)).2‖ * (f i (x i, x (i.succAbove j)).1 * f (i.succAbove j) (x i, x (i.succAbove j)).2) * ∏ i_1, f (i.succAbove (j.succAbove i_1)) ((fun l => x (i.succAbove (j.succAbove l))) i_1)
 · ring
 --> ⊢ v * ((if i = i ∨ i = i.succAbove j then 1 else s i) * ((if i.succAbove j = i ∨ i.succAbove j = i.succAbove j then 1 else s (i.succAbove j)) * ∏ i_1, if i.succAbove (j.succAbove i_1) = i ∨ i.succAbove (j.succAbove i_1) = i.succAbove j then 1 else s (i.succAbove (j.succAbove i_1)))) = v * ∏ i_1, s (i.succAbove (j.succAbove i_1))
 · simp
def vn (x:Space):=4*(1/‖x-zz (-1.4)‖)+4*(1/‖x-zz 1.4‖)
def V (x:X):ℝ:=∑i,((∑j,if j < i then 1/‖x i-x j‖ else 0)-vn (x i))+40/7
lemma Veq:states.potential=V:=by
 have h:‖zz (-1.4)-zz 1.4‖=2.8:=(sq_eq_sq₀ (norm_nonneg _) (by norm_num)).1 (by rw [zd];/-> ⊢ (-1.4 - 1.4) ^ 2 = 2.8 ^ 2 -/ norm_num)
 funext x
 --> x : Fin 6 → Space  ⊢ states.potential x = V x
 change coulomb [(4,zz (-1.4)),(4,zz 1.4)] x+nuclearRepulsion [(4,zz (-1.4)),(4,zz 1.4)]=_
 --> ⊢ coulomb [(4, zz (-1.4)), (4, zz 1.4)] x + nuclearRepulsion [(4, zz (-1.4)), (4, zz 1.4)] = V x
 unfold V;congr 1
 --> ⊢ coulomb [(4, zz (-1.4)), (4, zz 1.4)] x = ∑ i, ((∑ j, if j < i then 1 / ‖x i - x j‖ else 0) - vn (x i))
 · simp [coulomb,vn,←sum_filter,filter_gt_eq_Iio,div_eq_mul_inv]
 --> ⊢ nuclearRepulsion [(4, zz (-1.4)), (4, zz 1.4)] = 40 / 7
 · simp [nuclearRepulsion,h];/-> ⊢ 4 * 4 / 2.8 = 40 / 7 -/ norm_num
lemma VI {f:X→ℝ} {s} {n:Fin 6→ℝ} {r:Fin 6→Fin 6→ℝ} (h:HI f s) (N:∀i,HI (fun x=>vn (x i)*f x) (n i)) (R:∀i j,j≠i→HI (fun x=>1/‖x i-x j‖*f x) (r i j)):
 HI (fun x=>V x*f x) (∑i,((∑j,if j < i then r i j else 0)-n i)+40/7*s):=by
 have k (i j:Fin 6):HI (fun x=>(if j < i then 1/‖x i-x j‖ else 0)*f x) (if j < i then r i j else 0):=by
  split_ifs with l;/-> l : j < i  ⊢ HI (fun x => 1 / ‖x i - x j‖ * f x) (r i j) -/ exacts [R i j l.ne,by simp [HI]]
 exact ((HI.sum univ fun i _=>(HI.sum univ fun j _=>k i j).sub (N i)).add (h.mul (40/7))).cg (fun x=>by simp only [V,add_mul,sum_mul,sub_mul]) rfl
def ee (i:Fin 6) (k:Fin 3):X:=Pi.single i (EuclideanSpace.single k 1)
def DD (f:X→ℝ) (i k) (x:X):=fderiv ℝ f x (ee i k)
abbrev Sm (f:X→ℝ):=ContDiff ℝ (⊤:ℕ∞) f
lemma Dc {f} (h:Sm f) (i k):Continuous (DD f i k):=(h.continuous_fderiv (by simp)).clm_apply continuous_const
lemma Dl {f} (h:Sm f) (i k x):HasDerivAt (fun t:ℝ=>f (x+t • ee i k)) (DD f i k x) 0:=(h.differentiable (by simp) x).hasFDerivAt.hasLineDerivAt _
lemma dco (x:X) (i k) (A:Space):HasDerivAt (fun t:ℝ=>(x+t • ee i k) i k-A k) 1 0:=by
 simpa [ee] using (hasDerivAt_id (0:ℝ)).const_add (x i k) |>.congr_of_eventuallyEq (f₁:=HAdd.hAdd (x i k)) (.of_forall fun _=>rfl)
lemma dns (x:X) (i k) (A:Space):HasDerivAt (fun t:ℝ=>‖(x+t • ee i k) i-A‖^2) (2*(x i k-A k)) 0:=by
 simpa [ee,EuclideanSpace.inner_single_right] using ((((hasDerivAt_id' (0:ℝ)).smul_const (EuclideanSpace.single k (1:ℝ))).const_add (x i)).sub_const A).norm_sq
lemma En (f):states.energy f=∫x,(∑i,∑k,DD f i k x^2/2)+V x*f x^2:=by
 simp only [Particles.energy,Veq,kinetic,show ∀i,states.mass i=1 from fun _=>rfl,mul_one,DD,ee]
def pr (i:ℕ):=G (al i) (zz (ze i))
def orb (o:ℕ) (x:Space):=∑i∈range 30,cf o i*pr i x
def dor (k:Fin 3) (o:ℕ) (x:Space):=∑i∈range 30,cf o i*(-2*al i*(x k-zz (ze i) k)*pr i x)
def Ps (t:ℕ) (x:X):=∑p∈range 72,sg p*∏l:Fin 6,orb (oc t p l) (x l)
def kk (i j:ℕ):=exp (-(al i*al j/(al i+al j))*(ze i-ze j)^2)
lemma Psm (t):Sm (Ps t):=by
 have this (o:ℕ):ContDiff ℝ (⊤:ℕ∞) (orb o):=ContDiff.sum fun i _=>contDiff_const.mul (contDiff_const.mul ((contDiff_id.sub contDiff_const).norm_sq ℝ)).exp
 unfold Sm Ps;/-> ⊢ ContDiff ℝ ↑⊤ fun x => ∑ p ∈ range 72, sg p * ∏ l, orb (oc t p ↑l) (x l) -/ fun_prop
lemma DP (t i k x):DD (Ps t) i k x=∑p∈range 72,sg p*∏l:Fin 6,(if l=i then dor k else orb) (oc t p l) (x l):=by
 refine (Dl (Psm t) i k x).unique (HasDerivAt.fun_sum fun p _=>HasDerivAt.const_mul _ ?_)
 --> p : ℕ;  x✝ : p ∈ range 72
 --> ⊢ HasDerivAt (fun t_1 => ∏ l, orb (oc t p ↑l) ((x + t_1 • ee i k) l)) (∏ l, …) 0
 have e (l) (s:ℝ):(x+s • ee i k) (i.succAbove l)=x (i.succAbove l):=by simp [ee]
 simp only [Fin.prod_univ_succAbove _ i,e,Fin.succAbove_ne,if_true,if_false]
 --> ⊢ HasDerivAt (fun t_1 => orb (oc t p ↑i) ((x + t_1 • ee i k) i) * ∏ x_1, orb (oc t p ↑(i.succAbove x_1)) (x (i.succAbove x_1))) (dor k (oc t p ↑i) (x i) * ∏ x_1, orb (oc t p ↑(i.succAbove x_1)) (x (i.succAbove x_1))) 0
 refine HasDerivAt.mul_const (HasDerivAt.fun_sum fun m _=>HasDerivAt.const_mul _ ?_) _
 --> m : ℕ;  x✝ : m ∈ range 30
 --> ⊢ HasDerivAt (fun y => pr m ((x + y • ee i k) i)) (-2 * al m * ((x i).ofLp k - (zz (ze m)).ofLp k) * pr m (x i)) 0
 exact ((dns x i k _).const_mul _).exp.congr_deriv (by simp [pr,G];/-> ⊢ rexp (-(al m * ‖x i - zz (ze m)‖ ^ 2)) * (al m * (2 * ((x i).ofLp k - (zz (ze m)).ofLp k))) = 2 * al m * ((x i).ofLp k - (zz (ze m)).ofLp k) * rexp (-(al m * ‖x i - zz (ze m)‖ ^ 2)) -/ ring)
section
variable (F:Facts)
include F
lemma ap {i j} (m:i∈range 30) (n:j∈range 30):0<al i+al j:=add_pos (F.1 i (by simpa using m)).1 (F.1 j (by simpa using n)).1
lemma pp {i j} (m:i∈range 30) (n:j∈range 30) (x):pr i x*pr j x=kk i j*G (al i+al j) (zz (ce i j)) x:=by
 rw [pr,pr,GG (F.1 i (by simpa using m)).1 (F.1 j (by simpa using n)).1,zd];congr 2
 --> ⊢ (al i + al j)⁻¹ • (al i • zz (ze i) + al j • zz (ze j)) = zz (ce i j)
 ext k;fin_cases k <;> simp [zz,ce];/-> ⊢ (al i + al j)⁻¹ * (al i * ze i) + (al i + al j)⁻¹ * (al j * ze j) = (al i * ze i + al j * ze j) / (al i + al j) -/ ring
lemma spk (i j):sp i j=kk i j*√(π/(al i+al j))^3:=rfl
lemma iS (a b):HI (fun x=>orb a x*orb b x) (oS a b):=
 HI.bi _ _ _ _ fun i m j n=>((GI (ap F m n) _).mul _).cg (pp F m n) rfl
lemma iT (k a b):HI (fun x=>dor k a x*dor k b x) (oT k a b):=by
 refine HI.bi _ _ _ _ fun i m j n=>((G2 (ap F m n) (zz (ce i j)) k (zz (ze i) k) (zz (ze j) k)).mul (4*al i*al j*kk i j)).cg (fun x=>?_) ?_
 --> i : ℕ;  m : i ∈ range 30;  j : ℕ;  n : j ∈ range 30;  x : Space
 --> ⊢ -2 * al i * (x.ofLp k - (zz (ze i)).ofLp k) * pr i x * (-2 * al j * (x.ofLp k - (zz (ze j)).ofLp k) * pr j x) = 4 * al i * al j * kk i j * ((x.ofLp k - (zz (ze i)).ofLp k) * (x.ofLp k - (zz (ze j)).ofLp k) * G (al i + al j) (zz (ce i j)) x)
 · linear_combination 4*al i*al j*(x k-zz (ze i) k)*(x k-zz (ze j) k)*pp F m n x
 --> i : ℕ;  m : i ∈ range 30;  j : ℕ;  n : j ∈ range 30
 --> ⊢ 4 * al i * al j * sp i j * ((if ↑k = 2 then (ce i j - ze i) * (ce i j - ze j) else 0) + 1 / (2 * (al i + al j))) = 4 * al i * al j * kk i j * ((((zz (ce i j)).ofLp k - (zz (ze i)).ofLp k) * ((zz (ce i j)).ofLp k - (zz (ze j)).ofLp k) + 1 / (2 * (al i + al j))) * √(π / (al i + al j)) ^ 3)
 · rw [spk F];/-> ⊢ 4 * al i * al j * (kk i j * √(π / (al i + al j)) ^ 3) * … = … -/ fin_cases k <;> simp [zz] <;> ring
lemma iV (z a b):HI (fun x=>1/‖x-zz z‖*(orb a x*orb b x)) (oV z a b):=
 HI.bil _ _ _ _ _ fun i m j n=>((GV (ap F m n) (zz (ce i j)) (zz z)).mul (kk i j)).cg (fun x=>by rw [pp F m n];ring) (by rw [zd,spk F];/-> ⊢ kk i j * √(π / (al i + al j)) ^ 3 * co (al i + al j) ((ce i j - z) ^ 2) = kk i j * (√(π / (al i + al j)) ^ 3 * co (al i + al j) ((ce i j - z) ^ 2)) -/ ring)
lemma iN (a b):HI (fun x=>vn x*(orb a x*orb b x)) (oN a b):=
 (((iV F (-1.4) a b).mul 4).add ((iV F 1.4 a b).mul 4)).cg (fun x=>by simp only [vn,add_mul,mul_assoc]) (by norm_num [oN])
lemma iR (a b c d):HI (fun x:Space×Space=>1/‖x.1-x.2‖*((orb a x.1*orb b x.1)*(orb c x.2*orb d x.2))) (oR a b c d):=by
 refine HI.cg (f:=fun x:Space×Space=>1/‖x.1-x.2‖*(orb c x.2*orb d x.2)*(orb a x.1*orb b x.1)) ?_ (fun x=>by ring) rfl
 --> ⊢ HI (fun x => 1 / ‖x.1 - x.2‖ * (orb c x.2 * orb d x.2) * (orb a x.1 * orb b x.1)) (oR a b c d)
 refine HI.bil _ _ _ _ _ fun i m j n=>?_
 --> i : ℕ;  m : i ∈ range 30;  j : ℕ;  n : j ∈ range 30
 --> ⊢ HI (fun x => … * (pr i x.1 * pr j x.1)) (∑ k ∈ range 30, ∑ l ∈ range 30, cf c k * cf d l * er i j k l)
 refine HI.cg (f:=fun x:Space×Space=>1/‖x.1-x.2‖*(pr i x.1*pr j x.1)*(orb c x.2*orb d x.2)) ?_ (fun x=>by ring) rfl
 --> ⊢ HI (fun x => 1 / ‖x.1 - x.2‖ * (pr i x.1 * pr j x.1) * (orb c x.2 * orb d x.2)) …
 refine HI.bil _ _ _ _ _ fun k o l p=>?_
 --> k : ℕ;  o : k ∈ range 30;  l : ℕ;  p : l ∈ range 30
 --> ⊢ HI (fun x => 1 / ‖x.1 - x.2‖ * (pr i x.1 * pr j x.1) * (pr k x.2 * pr l x.2)) (er i j k l)
 exact ((GR (ap F m n) (ap F o p) (zz (ce i j)) (zz (ce k l))).mul (kk i j*kk k l)).cg (fun x=>by rw [pp F m n,pp F o p];ring) (by simp only [er,zd,spk F];/-> ⊢ kk i j * √(π / (al i + al j)) ^ 3 * (kk k l * √(π / (al k + al l)) ^ 3) * co ((al i + al j) * (al k + al l) / (al i + al j + (al k + al l))) ((ce i j - ce k l) ^ 2) = kk i j * kk k l * (√(π / (al i + al j)) ^ 3 * √(π / (al k + al l)) ^ 3 * co ((al i + al j) * (al k + al l) / (al i + al j + (al k + al l))) ((ce i j - ce k l) ^ 2)) -/ ring)
lemma jS (s t):HI (fun x=>Ps s x*Ps t x) (mS s t):=
 HI.bi _ _ _ _ fun p _ q _=>(HI.pi fun l:Fin 6=>iS F (oc s p l) (oc t q l)).cg (fun x=>prod_mul_distrib.symm) (prod_range _)
lemma jT (s t i k):HI (fun x=>DD (Ps s) i k x*DD (Ps t) i k x) (mT s t i k):=by
 simp only [DP];refine HI.bi _ _ _ _ fun p _ q _=>?_
 --> p : ℕ;  x✝¹ : p ∈ range 72;  q : ℕ;  x✝ : q ∈ range 72
 --> ⊢ HI (fun x => (∏ l, (if l = i then dor k else orb) (oc s p ↑l) (x l)) * ∏ l, (if l = i then dor k else orb) (oc t q ↑l) (x l)) (∏ l ∈ range 6, if l = ↑i then oT (↑k) (oc s p l) (oc t q l) else oS (oc s p l) (oc t q l))
 simp only [←prod_mul_distrib,prod_range,Fin.val_inj]
 --> ⊢ HI (fun x => ∏ x_1, (if x_1 = i then dor k else orb) (oc s p ↑x_1) (x x_1) * (if x_1 = i then dor k else orb) (oc t q ↑x_1) (x x_1)) (∏ x, if x = i then oT (↑k) (oc s p ↑x) (oc t q ↑x) else oS (oc s p ↑x) (oc t q ↑x))
 refine HI.pi (f:=fun (l:Fin 6) x=>(if l=i then dor k else orb) (oc s p l) x*(if l=i then dor k else orb) (oc t q l) x) fun l=>?_
 --> l : Fin 6
 --> ⊢ HI (fun x => (if l = i then dor k else orb) (oc s p ↑l) x * (if l = i then dor k else orb) (oc t q ↑l) x) (if l = i then oT (↑k) (oc s p ↑l) (oc t q ↑l) else oS (oc s p ↑l) (oc t q ↑l))
 split_ifs;/-> h✝ : l = i  ⊢ HI (fun x => dor k (oc s p ↑l) x * dor k (oc t q ↑l) x) (oT (↑k) (oc s p ↑l) (oc t q ↑l)) -/ exacts [iT F _ _ _,iS F _ _]
lemma jV (s t):HI (fun x=>V x*(Ps s x*Ps t x)) (mV s t):=by
 refine (VI (n:=fun i=>mN s t i) (r:=fun i j=>mR s t i j) (jS F s t) (fun i=>?_) (fun i j n=>?_)).cg (fun _=>rfl) (by simp only [mV,sum_range,Fin.lt_def])
 --> i : Fin 6  ⊢ HI (fun x => vn (x i) * (Ps s x * Ps t x)) (mN s t ↑i)
 all_goals
  refine HI.bil _ _ _ _ _ fun p _ q _=>?_
  simp only [←prod_mul_distrib,prod_range,Fin.val_inj]
  have h:=fun l:Fin 6=>iS F (oc s p l) (oc t q l)
 --> p : ℕ;  x✝¹ : p ∈ range 72;  q : ℕ;  x✝ : q ∈ range 72
 --> h : ∀ (l : Fin 6), HI (fun x => orb (oc s p ↑l) x * orb (oc t q ↑l) x) (oS (oc s p ↑l) (oc t q ↑l))
 --> ⊢ HI (fun x => vn (x i) * ∏ x_1, orb (oc s p ↑x_1) (x x_1) * orb (oc t q ↑x_1) (x x_1)) (∏ x, if x = i then oN (oc s p ↑x) (oc t q ↑x) else oS (oc s p ↑x) (oc t q ↑x))
 · exact one vn i h fun l=>iN F _ _
 --> j : Fin 6;  n : j ≠ i;  p : ℕ;  x✝¹ : p ∈ range 72;  q : ℕ;  x✝ : q ∈ range 72
 --> h : ∀ (l : Fin 6), HI (fun x => orb (oc s p ↑l) x * orb (oc t q ↑l) x) (oS (oc s p ↑l) (oc t q ↑l))
 --> ⊢ HI (fun x => 1 / ‖x i - x j‖ * ∏ x_1, orb (oc s p ↑x_1) (x x_1) * orb (oc t q ↑x_1) (x x_1)) (oR (oc s p ↑i) (oc t q ↑i) (oc s p ↑j) (oc t q ↑j) * ∏ x, if x = i ∨ x = j then 1 else oS (oc s p ↑x) (oc t q ↑x))
 · exact two i j n h (iR F _ _ _ _)
lemma oneg (o) (h:o<5) (x):orb o (-x)=(if o=0∨o=2 then 1 else -1)*orb o x:=by
 unfold orb;rw [←sum_range_reflect,mul_sum];refine sum_congr rfl fun i m=>?_
 --> i : ℕ;  m : i ∈ range 30
 --> ⊢ cf o (30 - 1 - i) * pr (30 - 1 - i) (-x) = (if o = 0 ∨ o = 2 then 1 else -1) * (cf o i * pr i x)
 obtain ⟨_,a,b,c⟩:=F.1 i (by simpa using m)
 --> left✝ : 0 < al i;  a : al (29 - i) = al i;  b : ze (29 - i) = -ze i
 --> c : ∀ o < 5, cf o (29 - i) = (if o = 0 ∨ o = 2 then 1 else -1) * cf o i
 have:‖-x-zz (-ze i)‖^2=‖x-zz (ze i)‖^2:=by simp [ns,zz];/-> ⊢ (-x.ofLp 2 + ze i) ^ 2 = (x.ofLp 2 - ze i) ^ 2 -/ ring
 simp only [show 30-1=29 from rfl,pr,G,a,b,c o (by simpa using h),this,mul_assoc]
end
def dt (t:ℕ) (x y z:Space):=orb 0 x*(orb 1 y*orb t z-orb t y*orb 1 z)-orb 1 x*(orb 0 y*orb t z-orb t y*orb 0 z)+orb t x*(orb 0 y*orb 1 z-orb 1 y*orb 0 z)
lemma Pe (t x):Ps t x=dt 2 (x 0) (x 1) (x 2)*dt t (x 3) (x 4) (x 5)+dt t (x 0) (x 1) (x 2)*dt 2 (x 3) (x 4) (x 5):=by
 simp only [Ps,Fin.prod_univ_six]
 --> ⊢ ∑ x_1 ∈ range 72, sg x_1 * (orb (oc t x_1 ↑0) (x 0) * orb (oc t x_1 ↑1) (x 1) * orb (oc t x_1 ↑2) (x 2) * orb (oc t x_1 ↑3) (x 3) * orb (oc t x_1 ↑4) (x 4) * orb (oc t x_1 ↑5) (x 5)) = …
 simp only [sum_range_succ,sum_range_zero]
 simp [oc,pm,sg,dt];ring
lemma Ppa (t):Pauli 3 (Ps t):=by
 intro i j n h x
 --> i j : Fin 6;  n : i ≠ j;  h : ↑i < 3 ↔ ↑j < 3;  x : Fin 6 → Space
 --> ⊢ Ps t (x ∘ ⇑(Equiv.swap i j)) = -Ps t x
 simp only [Pe]
 fin_cases i <;> fin_cases j <;> simp at n h <;> simp [Equiv.swap_apply_def] <;> unfold dt <;> ring
lemma Psp (t):PureSpin 3 (Ps t):=by
 intro j h x
 --> j : Fin 6;  h : 3 ≤ ↑j;  x : Fin 6 → Space  ⊢ Ps t x = ∑ i with ↑i < 3, Ps t (x ∘ ⇑(Equiv.swap i j))
 simp only [Pe,sum_filter,Fin.sum_univ_six]
 fin_cases j <;> simp at h <;> simp [Equiv.swap_apply_def] <;> unfold dt <;> ring
def ch (x:X):=smoothTransition (2-∑i,‖x i‖^2)
lemma chs:Sm ch:=smoothTransition.contDiff.comp (contDiff_const.sub (ContDiff.sum fun i _=>(contDiff_apply ℝ Space i).norm_sq ℝ))
lemma chc:HasCompactSupport ch:=by
 refine HasCompactSupport.intro (isCompact_closedBall 0 2) fun x h=>smoothTransition.zero_of_nonpos ?_
 contrapose! h
 rw [mem_closedBall_zero_iff,pi_norm_le_iff_of_nonneg (by norm_num)]
 intro i;have:=single_le_sum (f:=fun i=>‖x i‖^2) (fun _ _=>sq_nonneg _) (mem_univ i);nlinarith
def cu (s:ℝ) (t:ℕ) (x:X):=ch (s • x)*Ps t x
lemma cus (s t):Sm (cu s t):=(chs.comp (contDiff_const_smul s)).mul (Psm t)
lemma allow (F:Facts) (s a b:ℝ):states.Allowed fun x=>a*cu s 3 x+b*cu s 4 x:=by
 have p (x:X) (e:Equiv.Perm (Fin 6)):ch (s • (x∘e))=ch (s • x):=congrArg (fun r=>smoothTransition (2-r)) (Equiv.sum_comp e fun i=>‖s • x i‖^2)
 have q (g:Space→Space) (h:∀r z,‖g r-zz z‖^2=‖r-zz z‖^2) (t) (x:X):cu s t (g∘x)=cu s t x:=by
  have k (r):‖g r‖^2=‖r‖^2:=by simpa [ns,zz] using h r 0
  simp only [cu,ch,Ps,orb,pr,G,Pi.smul_apply,Function.comp,norm_smul,mul_pow,h,k]
 have r (θ):=q (rotateAboutZ θ) fun r z=>by simp [ns,zz,rotateAboutZ];/-> θ : ℝ;  r : Space;  z : ℝ  ⊢ (cos θ * r.ofLp 0 - sin θ * r.ofLp 1) ^ 2 + (sin θ * r.ofLp 0 + cos θ * r.ofLp 1) ^ 2 = r.ofLp 0 ^ 2 + r.ofLp 1 ^ 2 -/ linear_combination (r 0^2+r 1^2)*sin_sq_add_cos_sq θ
 --> r : ∀ (θ : ℝ) (t : ℕ) (x : X), cu s t (rotateAboutZ θ ∘ x) = cu s t x
 refine ⟨fun i j n h x=>?_,fun j h x=>?_,fun θ x=>?_,fun x=>?_,fun x=>?_⟩
 --> i j : Fin 6;  n : i ≠ j;  h : ↑i < 3 ↔ ↑j < 3;  x : Fin 6 → Space
 --> ⊢ (fun x => a * cu s 3 x + b * cu s 4 x) (x ∘ ⇑(Equiv.swap i j)) = -(fun x => a * cu s 3 x + b * cu s 4 x) x
 · simp only [cu,p,Ppa _ i j n h x];/-> ⊢ a * (ch (s • x) * -Ps 3 x) + b * (ch (s • x) * -Ps 4 x) = -(a * (ch (s • x) * Ps 3 x) + b * (ch (s • x) * Ps 4 x)) -/ ring
 --> j : Fin 6;  h : 3 ≤ ↑j;  x : Fin 6 → Space
 --> ⊢ (fun x => a * cu s 3 x + b * cu s 4 x) x = ∑ i with ↑i < 3, (fun x => a * cu s 3 x + b * cu s 4 x) (x ∘ ⇑(Equiv.swap i j))
 · simp only [cu,p,sum_add_distrib,←mul_sum,←Psp _ j h x]
 --> θ : ℝ;  x : Fin 6 → Space
 --> ⊢ (fun x => a * cu s 3 x + b * cu s 4 x) (rotateAboutZ θ ∘ x) + (fun x => a * cu s 3 x + b * cu s 4 x) (rotateAboutZ (-θ) ∘ x) = 2 * cos (↑0 * θ) * (fun x => a * cu s 3 x + b * cu s 4 x) x
 · simp [r];/-> ⊢ a * cu s 3 x + b * cu s 4 x + (a * cu s 3 x + b * cu s 4 x) = 2 * (a * cu s 3 x + b * cu s 4 x) -/ ring
 --> x : Fin 6 → Space
 --> ⊢ (fun x => a * cu s 3 x + b * cu s 4 x) ((fun r => !₂[r.ofLp 0, -r.ofLp 1, r.ofLp 2]) ∘ x) = 1 * (fun x => a * cu s 3 x + b * cu s 4 x) x
 · simp only [q (fun r=> !₂[r 0,-r 1,r 2]) (fun r z=>by simp [ns,zz]),one_mul]
 --> x : Fin 6 → Space
 --> ⊢ (fun x => a * cu s 3 x + b * cu s 4 x) ((fun r => -r) ∘ x) = -1 * (fun x => a * cu s 3 x + b * cu s 4 x) x
 · have:ch (s • ((fun r:Space=> -r)∘x))=ch (s • x):=by simp [ch]
   simp only [cu,this,Pe,dt,Function.comp_apply]
   simp (disch:=decide) only [oneg F,if_pos,if_neg];ring
lemma cI {m f:X→ℝ} (c:Continuous m) (k:HasCompactSupport m) (I:Integrable f):∃v:ℝ→ℝ,Continuous v∧v 0=m 0*(∫x,f x)∧∀s:ℝ,HI (fun x=>m (s • x)*f x) (v s):=by
 obtain ⟨C,h⟩:=c.bounded_above_of_compact_support k
 --> C : ℝ;  h : ∀ (x : X), ‖m x‖ ≤ C
 have J (s:ℝ):Integrable fun x=>m (s • x)*f x:=I.bdd_mul (Continuous.aestronglyMeasurable (by fun_prop)) (.of_forall fun x=>h _)
 exact ⟨fun s=>∫x,m (s • x)*f x,continuous_of_dominated (fun s=>(J s).1) (fun s=>.of_forall fun x=>by rw [norm_mul];exact mul_le_mul_of_nonneg_right (h _) (norm_nonneg _)) (I.norm.const_mul C) (.of_forall fun x=>by fun_prop),by simp [integral_const_mul],fun s=>hi (J s)⟩
lemma ch0:ch 0=1:=smoothTransition.one_of_one_le (by simp)
lemma cW {w:X→ℝ} {a b z} (h:HI (fun x=>w x*(Ps a x*Ps b x)) z):∃v:ℝ→ℝ,Continuous v∧v 0=z∧∀s,HI (fun x=>w x*(cu s a x*cu s b x)) (v s):=by
 obtain ⟨v,c,e,k⟩:=cI (chs.continuous.mul chs.continuous) chc.mul_left h.1
 --> v : ℝ → ℝ;  c : Continuous v;  e : v 0 = (ch * ch) 0 * ∫ (x : X), w x * (Ps a x * Ps b x)
 --> k : ∀ (s : ℝ), HI (fun x => (ch * ch) (s • x) * (w x * (Ps a x * Ps b x))) (v s)
 exact ⟨v,c,by simp [e,ch0,h.2],fun s=>(k s).cg (fun x=>by simp only [cu,Pi.mul_apply];ring) rfl⟩
lemma cT (F:Facts) (a b) (i:Fin 6) (k:Fin 3):∃v:ℝ→ℝ,Continuous v∧v 0=mT a b i k∧∀s,HI (fun x=>DD (cu s a) i k x*DD (cu s b) i k x) (v s):=by
 have d (s t x):DD (cu s t) i k x=s*DD ch i k (s • x)*Ps t x+ch (s • x)*DD (Ps t) i k x:=by
  have:=((Dl chs i k (s • x)).comp_of_eq 0 ((hasDerivAt_id' (0:ℝ)).const_mul s) (by simp)).fun_mul (Dl (Psm t) i k x)
  --> this : HasDerivAt (fun i_1 => ((fun t => ch (s • x + t • ee i k)) ∘ fun y => s * y) i_1 * Ps t (x + i_1 • ee i k)) (DD ch i k (s • x) * (s * 1) * Ps t (x + 0 • ee i k) + ((fun t => ch (s • x + t • ee i k)) ∘ fun y => s * y) 0 * DD (Ps t) i k x) 0
  refine (Dl (cus s t) i k x).unique ?_
  --> ⊢ HasDerivAt (fun t_1 => cu s t (x + t_1 • ee i k)) (s * DD ch i k (s • x) * Ps t x + ch (s • x) * DD (Ps t) i k x) 0
  simpa [cu,smul_smul,mul_comm] using this
 have I (a b):Integrable fun x=>Ps a x*DD (Ps b) i k x:=
  ((memLp_two_iff_integrable_sq (Psm a).continuous.aestronglyMeasurable).2 (by simpa only [sq] using (jS F a a).1)).integrable_mul ((memLp_two_iff_integrable_sq (Dc (Psm b) i k).aestronglyMeasurable).2 (by simpa only [sq] using (jT F b b i k).1))
 have c:=chs.continuous
 --> c : Continuous ch
 have e:=Dc chs i k
 --> e : Continuous (DD ch i k)
 obtain ⟨u,u1,u2,u3⟩:=cI (c.mul c) chc.mul_left (jT F a b i k).1
 --> u : ℝ → ℝ;  u1 : Continuous u;  u2 : u 0 = (ch * ch) 0 * ∫ (x : X), DD (Ps a) i k x * DD (Ps b) i k x
 --> u3 : ∀ (s : ℝ), HI (fun x => (ch * ch) (s • x) * (DD (Ps a) i k x * DD (Ps b) i k x)) (u s)
 obtain ⟨v,v1,_,v3⟩:=cI (e.mul c) chc.mul_left ((I a b).add (I b a))
 --> v : ℝ → ℝ;  v1 : Continuous v
 --> left✝ : v 0 = (DD ch i k * ch) 0 * ∫ (x : X), ((fun x => Ps a x * DD (Ps b) i k x) + fun x => Ps b x * DD (Ps a) i k x) x
 --> v3 : ∀ (s : ℝ), HI (fun x => (DD ch i k * ch) (s • x) * ((fun x => Ps a x * DD (Ps b) i k x) + fun x => Ps b x * DD (Ps a) i k x) x) (v s)
 obtain ⟨w,w1,_,w3⟩:=cI (e.mul e) (chc.fderiv_apply ℝ (ee i k)).mul_left (jS F a b).1
 --> w : ℝ → ℝ;  w1 : Continuous w;  left✝ : w 0 = (DD ch i k * DD ch i k) 0 * ∫ (x : X), Ps a x * Ps b x
 --> w3 : ∀ (s : ℝ), HI (fun x => (DD ch i k * DD ch i k) (s • x) * (Ps a x * Ps b x)) (w s)
 exact ⟨fun s=>u s+s*v s+s^2*w s,by fun_prop,by simp [u2,ch0,(jT F a b i k).2],fun s=>(((u3 s).add ((v3 s).mul s)).add ((w3 s).mul (s^2))).cg (fun x=>by simp only [d,Pi.mul_apply,Pi.add_apply];ring) rfl⟩
lemma gram {a b c:ℝ} (h:0<a) (k:b^2<a*c):∃p q r:ℝ,∀x y:ℝ,(x*p+y*q)^2*a+2*(x*p+y*q)*(y*r)*b+(y*r)^2*c=x^2+y^2:=by
 have e {z:ℝ} (h:0<z):∃p:ℝ,p^2*z=1:=⟨√(1/z),by rw [sq_sqrt (by positivity)];/-> z : ℝ;  h : 0 < z  ⊢ 1 / z * z = 1 -/ field_simp⟩
 obtain ⟨p,u⟩:=e h
 --> p : ℝ;  u : p ^ 2 * a = 1
 obtain ⟨r,v⟩:=e (mul_pos h (sub_pos.2 k))
 --> r : ℝ;  v : r ^ 2 * (a * (a * c - b ^ 2)) = 1
 exact ⟨p,-b*r,a*r,fun x y=>by linear_combination x^2*u+y^2*v⟩
lemma qpos {a b c:ℝ} (h:0<a) (k:b^2<a*c) (x y:ℝ):0 ≤ x^2*a+2*x*y*b+y^2*c:=
 nonneg_of_mul_nonneg_right (by nlinarith [sq_nonneg (a*x+b*y),mul_nonneg (sub_pos.2 k).le (sq_nonneg y)]) h
lemma upper (F:Facts):∃ψ:Fin 2→X→ℝ,∀c:Fin 2→ℝ,∑a,c a^2=1→states.IsState (∑a,c a • ψ a)∧states.energy (∑a,c a • ψ a) ≤  -27.66982:=by
 choose S S1 S2 S3 using fun a b=>cW ((jS F a b).mul 1)
 --> S : ℕ → ℕ → ℝ → ℝ;  S1 : ∀ (a b : ℕ), Continuous (S a b);  S2 : ∀ (a b : ℕ), S a b 0 = 1 * mS a b
 --> S3 : ∀ (a b : ℕ) (s : ℝ), HI (fun x => 1 * (cu s a x * cu s b x)) (S a b s)
 choose W W1 W2 W3 using fun a b=>cW (jV F a b)
 --> W : ℕ → ℕ → ℝ → ℝ;  W1 : ∀ (a b : ℕ), Continuous (W a b);  W2 : ∀ (a b : ℕ), W a b 0 = mV a b
 --> W3 : ∀ (a b : ℕ) (s : ℝ), HI (fun x => V x * (cu s a x * cu s b x)) (W a b s)
 choose T T1 T2 T3 using cT F
 --> T : ℕ → ℕ → Fin 6 → Fin 3 → ℝ → ℝ;  T1 : ∀ (a b : ℕ) (i : Fin 6) (k : Fin 3), Continuous (T a b i k)
 --> T2 : ∀ (a b : ℕ) (i : Fin 6) (k : Fin 3), T a b i k 0 = mT a b ↑i ↑k
 --> T3 : ∀ (a b : ℕ) (i : Fin 6) (k : Fin 3) (s : ℝ), HI (fun x => DD (cu s a) i k x * DD (cu s b) i k x) (T a b i k s)
 let M:=fun a b s=>(-27.66982)*S a b s-((∑i,∑k,T a b i k s/2)+W a b s)
 have M1 (a b):Continuous (M a b):=by fun_prop
 have M2 (a b):M a b 0=mM a b:=by simp only [M,mM,S2,W2,T2,sum_range,one_mul] <;> norm_num
 have O:IsOpen {s|0<S 3 3 s∧S 3 4 s^2<S 3 3 s*S 4 4 s∧0<M 3 3 s∧M 3 4 s^2<M 3 3 s*M 4 4 s}:=by
  refine .and ?_ (.and ?_ (.and ?_ ?_)) <;> apply isOpen_lt <;> fun_prop
 obtain ⟨s,sp,a1,a2,a3,a4⟩:=(O.eventually_mem (x:=0) (by simp only [Set.mem_setOf_eq,S2,M2,one_mul];exact F.2.2.2.2.2.2.2.2.2.1)).exists_gt
 --> s : ℝ;  sp : 0 < s;  a1 : 0 < S 3 3 s;  a2 : S 3 4 s ^ 2 < S 3 3 s * S 4 4 s;  a3 : 0 < M 3 3 s
 --> a4 : M 3 4 s ^ 2 < M 3 3 s * M 4 4 s
 obtain ⟨p,q,r,g⟩:=gram a1 a2
 --> p q r : ℝ
 --> g : ∀ (x y : ℝ), (x * p + y * q) ^ 2 * S 3 3 s + 2 * (x * p + y * q) * (y * r) * S 3 4 s + (y * r) ^ 2 * S 4 4 s = x ^ 2 + y ^ 2
 refine ⟨![p • cu s 3,q • cu s 3+r • cu s 4],fun c h=>?_⟩
 --> c : Fin 2 → ℝ;  h : ∑ a, c a ^ 2 = 1
 --> ⊢ states.IsState (∑ a, c a • ![p • cu s 3, q • cu s 3 + r • cu s 4] a) ∧ states.energy (∑ a, c a • ![p • cu s 3, q • cu s 3 + r • cu s 4] a) ≤ -27.66982
 rw [Fin.sum_univ_two,←g] at h
 --> h : (c 0 * p + c 1 * q) ^ 2 * S 3 3 s + 2 * (c 0 * p + c 1 * q) * (c 1 * r) * S 3 4 s + (c 1 * r) ^ 2 * S 4 4 s = 1
 set a:=c 0*p+c 1*q
 set b:=c 1*r
 have e:∑i,c i • ![p • cu s 3,q • cu s 3+r • cu s 4] i=fun x=>a*cu s 3 x+b*cu s 4 x:=by funext x;simp [a,b];/-> x : X  ⊢ c 0 * (p * cu s 3 x) + c 1 * (q * cu s 3 x + r * cu s 4 x) = (c 0 * p + c 1 * q) * cu s 3 x + c 1 * r * cu s 4 x -/ ring
 rw [e]
 --> ⊢ (states.IsState fun x => a * cu s 3 x + b * cu s 4 x) ∧ (states.energy fun x => a * cu s 3 x + b * cu s 4 x) ≤ -27.66982
 have sm:Sm fun x=>a*cu s 3 x+b*cu s 4 x:=(contDiff_const.mul (cus s 3)).add (contDiff_const.mul (cus s 4))
 have cs (t):HasCompactSupport (cu s t):=(chc.comp_smul sp.ne').mul_right
 have Q {f:ℕ→ℕ→X→ℝ} {v:ℕ→ℕ→ℝ} (h:∀a b,HI (f a b) (v a b)):=(((h 3 3).mul (a^2)).add ((h 3 4).mul (2*a*b))).add ((h 4 4).mul (b^2))
 --> Q : ∀ {f : ℕ → ℕ → X → ℝ} {v : ℕ → ℕ → ℝ}, (∀ (a b : ℕ), HI (f a b) (v a b)) → HI (fun x => a ^ 2 * f 3 3 x + 2 * a * b * f 3 4 x + b ^ 2 * f 4 4 x) (a ^ 2 * v 3 3 + 2 * a * b * v 3 4 + b ^ 2 * v 4 4)
 refine ⟨⟨sm,(cs 3).mul_left.add (cs 4).mul_left,allow F s a b,((Q fun a b=>S3 a b s).cg (fun x=>by ring) h.symm).2⟩,?_⟩
 --> ⊢ (states.energy fun x => a * cu s 3 x + b * cu s 4 x) ≤ -27.66982
 have d (i k x):=(Dl sm i k x).unique (((Dl (cus s 3) i k x).const_mul a).add ((Dl (cus s 4) i k x).const_mul b))
 --> d : ∀ (i : Fin 6) (k : Fin 3) (x : X), DD (fun x => a * cu s 3 x + b * cu s 4 x) i k x = a * DD (cu s 3) i k x + b * DD (cu s 4) i k x
 have H:=Q fun a b=>(HI.sum univ fun i _=>HI.sum univ fun k _=>(T3 a b i k s).div 2).add (W3 a b s)
 rw [En]
 --> ⊢ ∫ (x : X), ∑ i, ∑ k, DD (fun x => a * cu s 3 x + b * cu s 4 x) i k x ^ 2 / 2 + V x * (a * cu s 3 x + b * cu s 4 x) ^ 2 ≤ -27.66982
 refine (H.cg (fun x=>by simp only [d,Fin.sum_univ_six,Fin.sum_univ_three];ring) rfl).2.trans_le ?_
 --> ⊢ a ^ 2 * (∑ i, ∑ i_1, T 3 3 i i_1 s / 2 + W 3 3 s) + 2 * a * b * (∑ i, ∑ i_1, T 3 4 i i_1 s / 2 + W 3 4 s) + b ^ 2 * (∑ i, ∑ i_1, T 4 4 i i_1 s / 2 + W 4 4 s) ≤ -27.66982
 have:=qpos a3 a4 a b
 --> this : 0 ≤ a ^ 2 * M 3 3 s + 2 * a * b * M 3 4 s + b ^ 2 * M 4 4 s
 simp only [M] at this
 --> this : 0 ≤ a ^ 2 * (-27.66982 * S 3 3 s - (∑ i, ∑ k, T 3 3 i k s / 2 + W 3 3 s)) + 2 * a * b * (-27.66982 * S 3 4 s - (∑ i, ∑ k, T 3 4 i k s / 2 + W 3 4 s)) + b ^ 2 * (-27.66982 * S 4 4 s - (∑ i, ∑ k, T 4 4 i k s / 2 + W 4 4 s))
 linarith
lemma grid (N:ℕ) {m r:ℝ} (p:0 < m) (h:0 ≤ r) (k:r * m < N):∃i:ℕ,i < N ∧ i / m ≤ r∧r ≤ (i+1) / m:=
 ⟨⌊r*m⌋₊,(Nat.floor_lt (by positivity)).2 k,(div_le_iff₀ p).2 (Nat.floor_le (by positivity)),(le_div_iff₀ p).2 (Nat.lt_floor_add_one _).le⟩
def vv (r:ℝ):=uu r-4/r
def LL (r:ℝ):=gg 1 r/r-gg 2 r/2
def AA (r:ℝ):=LL r+(vv r-par 0)*gg 0 r
@[fun_prop] lemma ggc (n):Continuous (gg n):=by unfold gg;/-> ⊢ Continuous fun r => ∑ i ∈ range 30, gc i * gk i ^ n * rexp (-gk i * r) -/ fun_prop
@[fun_prop] lemma uuc:Continuous uu:=by unfold uu ov;/-> ⊢ Continuous fun r => ∑ i ∈ range 3, kw i * kq i * (rexp (-(kb i * ke i / (kb i + ke i)) * r ^ 2) * √(π / (kb i + ke i)) ^ 3) -/ fun_prop
lemma ggd (n r):HasDerivAt (gg n) (-gg (n+1) r) r:=by
 unfold gg;rw [←sum_neg_distrib]
 --> ⊢ HasDerivAt (fun r => ∑ i ∈ range 30, gc i * gk i ^ n * rexp (-gk i * r)) (∑ x ∈ range 30, -(gc x * gk x ^ (n + 1) * rexp (-gk x * r))) r
 exact HasDerivAt.fun_sum fun i _=>(((hasDerivAt_id' r).const_mul _).exp.const_mul _).congr_deriv (by ring)
def rh (e:ℝ) (A x:Space):=√(‖x-A‖^2+e)
def p1 (e:ℝ) (A:Space) (k:Fin 3) (x:Space):=gg 1 (rh e A x)*(x k-A k)/rh e A x
def p2 (e:ℝ) (A:Space) (k:Fin 3) (x:Space):=gg 1 (rh e A x)/rh e A x-(gg 2 (rh e A x)+gg 1 (rh e A x)/rh e A x)*((x k-A k)/rh e A x)^2
lemma rhp {e} (h:0<e) (A x):0<rh e A x:=by unfold rh;positivity
@[fun_prop] lemma rhc (e A):Continuous (rh e A):=by unfold rh;fun_prop
lemma pds {e} (h:0<e) (A) (x:X) (i k):HasDerivAt (fun t:ℝ=>gg 0 (rh e A ((x+t • ee i k) i))) (-p1 e A k (x i)) 0∧HasDerivAt (fun t:ℝ=>p1 e A k ((x+t • ee i k) i)) (p2 e A k (x i)) 0:=by
 have p:=rhp h A (x i)
 --> p : 0 < rh e A (x i)
 have d:HasDerivAt (fun t:ℝ=>rh e A ((x+t • ee i k) i)) ((x i k-A k)/rh e A (x i)) 0:=
  (((dns x i k A).add_const e).sqrt (by positivity)).congr_deriv (by simp only [zero_smul,add_zero,rh];/-> ⊢ 2 * ((x i).ofLp k - A.ofLp k) / (2 * √(‖x i - A‖ ^ 2 + e)) = ((x i).ofLp k - A.ofLp k) / √(‖x i - A‖ ^ 2 + e) -/ field_simp)
 exact ⟨((ggd 0 _).comp 0 d).congr_deriv (by simp [p1];ring),((((ggd 1 _).comp 0 d).fun_mul (dco x i k A)).fun_div d (rhp h _ _).ne').congr_deriv (by simp [p2];field_simp;/-> ⊢ rh e A (x i) * (-(gg 2 (rh e A (x i)) * ((x i).ofLp k - A.ofLp k) ^ 2) + rh e A (x i) * gg 1 (rh e A (x i))) - ((x i).ofLp k - A.ofLp k) ^ 2 * gg 1 (rh e A (x i)) = rh e A (x i) ^ 2 * gg 1 (rh e A (x i)) - ((x i).ofLp k - A.ofLp k) ^ 2 * (gg 2 (rh e A (x i)) * rh e A (x i) + gg 1 (rh e A (x i))) -/ ring)⟩
lemma sqI {f w:X→ℝ} (c:Continuous f) (k:HasCompactSupport f) (h:Continuous w):Integrable fun x=>w x*f x^2:=by
 simp only [sq];exact (h.mul (c.mul c)).integrable_of_hasCompactSupport k.mul_left.mul_left
lemma kinI {f} (s:Sm f) (c:HasCompactSupport f) (i k):Integrable fun x=>DD f i k x^2:=by
 simpa using sqI (w:=fun _=>1) (Dc s i k) (c.fderiv_apply ℝ _) continuous_const
lemma barta {f u w:X→ℝ} (s:Sm f) (c:HasCompactSupport f) (i k) (cu:Continuous u) (cw:Continuous w) (d:∀x,HasDerivAt (fun t:ℝ=>u (x+t • ee i k)) (w x) 0):
 ∃v,HI (fun x=>(w x-u x^2)*f x^2) v∧v ≤ ∫x,DD f i k x^2:=by
 have cf:=s.continuous
 --> cf : Continuous f
 have cd:=Dc s i k
 --> cd : Continuous (DD f i k)
 have I:Integrable fun x=>u x*(2*DD f i k x*f x):=Continuous.integrable_of_hasCompactSupport (by fun_prop) c.mul_left.mul_left
 have J:=sqI cf c cw
 --> J : Integrable (fun x => w x * f x ^ 2) volume
 have e:=integral_bilinear_hasLineDerivAt_right_eq_neg_left_of_integrable (μ:=volume) (B:=ContinuousLinearMap.mul ℝ ℝ) (f:=u) (f':=w) (g:=fun x=>f x^2) (g':=fun x=>2*DD f i k x*f x) (v:=ee i k) J I (sqI cf c cu) (fun x _=>d x) (fun x _=>((Dl s i k x).fun_pow 2).congr_deriv (by simp;/-> x : X;  x✝ : x ∈ tsupport u  ⊢ 2 * f x * DD f i k x = 2 * DD f i k x * f x -/ ring))
 --> e : ∫ (x : X), ((ContinuousLinearMap.mul ℝ ℝ) (u x)) (2 * DD f i k x * f x) = -∫ (x : X), ((ContinuousLinearMap.mul ℝ ℝ) (w x)) (f x ^ 2)
 simp only [ContinuousLinearMap.mul_apply'] at e
 --> e : ∫ (x : X), u x * (2 * DD f i k x * f x) = -∫ (x : X), w x * f x ^ 2
 have K:=hi (sqI (w:=fun x=>w x-u x^2) cf c (by fun_prop))
 --> K : HI (fun x => (w x - u x ^ 2) * f x ^ 2) (∫ (x : X), (w x - u x ^ 2) * f x ^ 2)
 refine ⟨_,K,?_⟩
 --> ⊢ ∫ (x : X), (w x - u x ^ 2) * f x ^ 2 ≤ ∫ (x : X), DD f i k x ^ 2
 have:=K.le (((hi (kinI s c i k)).add (hi I)).add (hi J)) fun x=>by nlinarith [sq_nonneg (DD f i k x+u x*f x)]
 --> this : ∫ (x : X), (w x - u x ^ 2) * f x ^ 2 ≤ ((∫ (x : X), DD f i k x ^ 2) + ∫ (x : X), u x * (2 * DD f i k x * f x)) + ∫ (x : X), w x * f x ^ 2
 linarith
lemma domI {f w:X→ℝ} (c:Continuous f) (k:HasCompactSupport f) (h:Integrable fun x:X=>w x*∏l,G 1 0 (x l)):Integrable fun x=>w x*f x^2:=by
 have p (x:X):∏l,G 1 0 (x l)≠0:=by unfold G;/-> ⊢ ∏ l, rexp (-1 * ‖x l - 0‖ ^ 2) ≠ 0 -/ positivity
 have d:Continuous fun x=>f x/(∏l,G 1 0 (x l))*f x:=(c.div (by unfold G;fun_prop) p).mul c
 obtain ⟨C,b⟩:=d.bounded_above_of_compact_support k.mul_left
 --> C : ℝ;  b : ∀ (x : X), ‖(f x / ∏ l, G 1 0 (x l)) * f x‖ ≤ C
 exact (h.mul_bdd d.aestronglyMeasurable (.of_forall b)).congr (.of_forall fun x=>by have:=p x;dsimp only;/-> x : X;  this : ∏ l, G 1 0 (x l) ≠ 0  ⊢ (w x * ∏ l, G 1 0 (x l)) * ((f x / ∏ l, G 1 0 (x l)) * f x) = w x * f x ^ 2 -/ field_simp)
lemma aen (L:X→ₗ[ℝ]Space) (y) (h:L y≠0):∀ᵐx:X,L x≠0:=
 measure_eq_zero_iff_ae_notMem.1 (Measure.addHaar_submodule volume (LinearMap.ker L) fun e=>h (LinearMap.mem_ker.1 (e ▸ Submodule.mem_top)))
def YY (e:ℝ) (x:Space):=par 0-vv (rh e (zz (-1.4)) x)-vv (rh e (zz 1.4) x)
section
variable (F:Facts)
include F
lemma gp (n r):0<gg n r:=sum_pos (fun i m=>by obtain ⟨a,b,_⟩:=F.2.2.1 i (by simpa using m);positivity) (by simp)
lemma gm (n) {r s} (h:r ≤ s):gg n s ≤ gg n r:=sum_le_sum fun i m=>by
 --> ⊢ gc i * gk i ^ n * rexp (-gk i * s) ≤ gc i * gk i ^ n * rexp (-gk i * r)
 obtain ⟨a,b,_⟩:=F.2.2.1 i (by simpa using m);simp only [neg_mul];/-> a : 0 < gc i;  b : 0 < gk i;  right✝ : 0 ≤ tl i ∧ gk i ≤ par 3 ∨ tl i ≤ 0 ∧ par 3 ≤ gk i  ⊢ gc i * gk i ^ n * rexp (-(gk i * s)) ≤ gc i * gk i ^ n * rexp (-(gk i * r)) -/ gcongr
lemma uup (r):0 ≤ uu r:=sum_nonneg fun i m=>by obtain ⟨a,b,c,d⟩:=F.2.1 i (by simpa using m);unfold ov;/-> a : 0 < kb i;  b : 0 < kw i;  c : 0 < ke i;  d : 0 < kq i  ⊢ 0 ≤ kw i * kq i * (rexp (-(kb i * ke i / (kb i + ke i)) * r ^ 2) * √(π / (kb i + ke i)) ^ 3) -/ positivity
lemma um {r s} (p:0 ≤ r) (h:r ≤ s):uu s ≤ uu r∧ww s ≤ ww r:=by
 constructor <;> refine sum_le_sum fun i m=>?_ <;> obtain ⟨a,b,c,d⟩:=F.2.1 i (by simpa using m) <;> simp only [ov,neg_mul] <;> gcongr
lemma wle {r} (p:0<r):ww r ≤ 1/r:=by
 rcases le_total r 200 with h|h
 --> h : r ≤ 200
 · obtain ⟨i,m,a,b⟩:=grid 4000001 (m:=20000) (by norm_num) p.le (by push_cast;/-> ⊢ r * 20000 < 4000001 -/ linarith)
   --> i : ℕ;  m : i < 4000001;  a : ↑i / 20000 ≤ r;  b : r ≤ (↑i + 1) / 20000
   have k:=F.2.2.2.2.2.1 i (by simpa only [mem_range] using m)
   --> k : (↑i + 1) / 20000 * ww (↑i / 20000) ≤ 1
   refine (um F (by positivity) a).2.trans ((le_div_iff₀ p).2 ?_)
   --> ⊢ ww (↑i / 20000) * r ≤ 1
   rcases le_total 0 (ww (i/20000)) with z|z <;> nlinarith
 --> h : 200 ≤ r
 · refine le_trans ?_ ((div_le_div_of_nonneg_right (le_trans F.2.2.2.2.1 h) (sq_nonneg r)).trans_eq (by field_simp))
   --> ⊢ ww r ≤ (∑ i ∈ range 3, kw i * √(π / (kb i + kb i)) ^ 3 / (kb i / 2)) / r ^ 2
   rw [sum_div];refine sum_le_sum fun i m=>?_
   --> i : ℕ;  m : i ∈ range 3
   --> ⊢ kw i * ov (kb i) (kb i) (r ^ 2) ≤ kw i * √(π / (kb i + kb i)) ^ 3 / (kb i / 2) / r ^ 2
   obtain ⟨a,b,_⟩:=F.2.1 i (by simpa using m)
   --> a : 0 < kb i;  b : 0 < kw i;  right✝ : 0 < ke i ∧ 0 < kq i
   have e:kb i*kb i/(kb i+kb i)=kb i/2:=by field_simp;/-> ⊢ 2 = 1 + 1 -/ ring
   rw [ov,e,neg_mul,exp_neg]
   --> ⊢ kw i * ((rexp (kb i / 2 * r ^ 2))⁻¹ * √(π / (kb i + kb i)) ^ 3) ≤ …
   calc _ ≤ kw i*((kb i/2*r^2)⁻¹*√(π/(kb i+kb i))^3):=by gcongr;/-> ⊢ kb i / 2 * r ^ 2 ≤ rexp (kb i / 2 * r ^ 2) -/ linarith [add_one_le_exp (kb i/2*r^2)]
    _=_:=by ring
lemma vfar {r:ℝ} (h:1.4 ≤ r):0 ≤ vv r+par 2+par 1/r:=by
 obtain ⟨_,z,d,_⟩:=F.2.2.2.1
 --> left✝ : par 0 < 0;  z : 0 ≤ par 1;  d : 39e-3 ≤ par 2
 --> right✝ : 0 ≤ ∑ i ∈ range 30, gc i * rexp (-gk i * 1.4) * tl i
 have p:0<r:=by linarith
 have u:=uup F r
 --> u : 0 ≤ uu r
 have:4 ≤ par 1+r*(par 2+uu r):=by
  rcases le_total r 200 with k|k
  --> k : r ≤ 200
  · obtain ⟨i,m,a,b⟩:=grid 4000001 (m:=20000) (by norm_num) (sub_nonneg.2 h) (by push_cast;/-> ⊢ (r - 1.4) * 20000 < 4000001 -/ linarith)
    --> i : ℕ;  m : i < 4000001;  a : ↑i / 20000 ≤ r - 1.4;  b : r - 1.4 ≤ (↑i + 1) / 20000
    refine (F.2.2.2.2.2.2.1 i (by simpa only [mem_range] using m)).trans ?_
    --> ⊢ par 1 + (1.4 + ↑i / 20000) * (par 2 + uu (1.4 + (↑i + 1) / 20000)) ≤ par 1 + r * (par 2 + uu r)
    exact add_le_add le_rfl (mul_le_mul (by linarith) (add_le_add le_rfl (um F p.le (by linarith)).1) (add_nonneg (by linarith) (uup F _)) p.le)
  --> k : 200 ≤ r
  · nlinarith
 unfold vv;field_simp;/-> ⊢ 0 * r ≤ uu r * r - 4 + r * par 2 + par 1 -/ linarith
lemma afar {r:ℝ} (h:1.4 ≤ r):0 ≤ AA r-(par 2+par 1/r)*gg 0 r:=by
 have p:0<r:=by linarith
 have:0 ≤ gg 1 r/r-gg 2 r/2-(2*par 1/r+2*par 2+par 0)*gg 0 r:=by
  refine (mul_nonneg (exp_pos (-par 3*(r-1.4))).le F.2.2.2.1.2.2.2).trans ?_
  --> ⊢ rexp (-par 3 * (r - 1.4)) * ∑ i ∈ range 30, gc i * rexp (-gk i * 1.4) * tl i ≤ …
  simp only [gg,mul_sum,sum_div,←sum_sub_distrib]
  --> ⊢ ∑ i ∈ range 30, rexp (-par 3 * (r - 1.4)) * (gc i * rexp (-gk i * 1.4) * tl i) ≤ ∑ x ∈ range 30, (gc x * gk x ^ 1 * rexp (-gk x * r) / r - gc x * gk x ^ 2 * rexp (-gk x * r) / 2 - (2 * par 1 / r + 2 * par 2 + par 0) * (gc x * gk x ^ 0 * rexp (-gk x * r)))
  refine sum_le_sum fun i m=>?_
  --> i : ℕ;  m : i ∈ range 30
  --> ⊢ … ≤ gc i * gk i ^ 1 * rexp (-gk i * r) / r - gc i * gk i ^ 2 * rexp (-gk i * r) / 2 - (2 * par 1 / r + 2 * par 2 + par 0) * (gc i * gk i ^ 0 * rexp (-gk i * r))
  obtain ⟨a,b,c⟩:=F.2.2.1 i (by simpa using m)
  --> a : 0 < gc i;  b : 0 < gk i;  c : 0 ≤ tl i ∧ gk i ≤ par 3 ∨ tl i ≤ 0 ∧ par 3 ≤ gk i
  have u:exp (-par 3*(r-1.4))*tl i ≤ exp (-gk i*(r-1.4))*tl i:=by
   rcases c with ⟨c,d⟩|⟨c,d⟩
   --> c : 0 ≤ tl i;  d : gk i ≤ par 3
   exacts [mul_le_mul_of_nonneg_right (exp_le_exp.2 (by nlinarith)) c,mul_le_mul_of_nonpos_right (exp_le_exp.2 (by nlinarith)) c]
  have v:min 0 (gk i-2*par 1)/1.4 ≤ (gk i-2*par 1)/r:=by
   rw [div_le_div_iff₀ (by norm_num) p];/-> ⊢ min 0 (gk i - 2 * par 1) * r ≤ (gk i - 2 * par 1) * 1.4 -/ nlinarith [min_le_left 0 (gk i-2*par 1),min_le_right 0 (gk i-2*par 1)]
  have e:exp (-gk i*r)=exp (-gk i*1.4)*exp (-gk i*(r-1.4)):=by rw [←exp_add];congr 1;/-> ⊢ -gk i * r = -gk i * 1.4 + -gk i * (r - 1.4) -/ ring
  trans gc i*exp (-gk i*r)*tl i
  --> ⊢ rexp (-par 3 * (r - 1.4)) * (gc i * rexp (-gk i * 1.4) * tl i) ≤ gc i * rexp (-gk i * r) * tl i
  · rw [e];/-> ⊢ … ≤ gc i * (rexp (-gk i * 1.4) * rexp (-gk i * (r - 1.4))) * tl i -/ linear_combination (gc i*exp (-gk i*1.4))*u
  --> ⊢ gc i * rexp (-gk i * r) * tl i ≤ …
  · unfold tl;/-> ⊢ gc i * rexp (-gk i * r) * (-gk i ^ 2 / 2 - 2 * par 2 - par 0 + min 0 (gk i - 2 * par 1) / 1.4) ≤ … -/ linear_combination (gc i*exp (-gk i*r))*v
 unfold AA LL;/-> ⊢ 0 ≤ gg 1 r / r - gg 2 r / 2 + (vv r - par 0) * gg 0 r - (par 2 + par 1 / r) * gg 0 r -/ linear_combination this+mul_nonneg (vfar F h) (gp F 0 r).le
lemma near {r:ℝ} (p:0<r) (k:r ≤ 1.4):0 ≤ cell r r:=by
 obtain ⟨e,z,d,_⟩:=F.2.2.2.1
 --> e : par 0 < 0;  z : 0 ≤ par 1;  d : 39e-3 ≤ par 2
 --> right✝ : 0 ≤ ∑ i ∈ range 30, gc i * rexp (-gk i * 1.4) * tl i
 obtain ⟨i,m,a,b⟩:=grid 1400001 (m:=1000000) (by norm_num) p.le (by push_cast;/-> ⊢ r * 1000000 < 1400001 -/ linarith)
 --> i : ℕ;  m : i < 1400001;  a : ↑i / 1000000 ≤ r;  b : r ≤ (↑i + 1) / 1000000
 refine (F.2.2.2.2.2.2.2.1 i (by simpa only [mem_range] using m)).trans ?_
 --> ⊢ cell (↑i / 1000000) ((↑i + 1) / 1000000) ≤ cell r r
 have l0:0 ≤ (i:ℝ)/1000000:=by positivity
 have h1:0<2.8-((i:ℝ)+1)/1000000:=by linarith
 generalize (i:ℝ)/1000000=l at *
 --> l : ℝ;  a : l ≤ r;  l0 : 0 ≤ l  ⊢ cell l ((↑i + 1) / 1000000) ≤ cell r r
 generalize ((i:ℝ)+1)/1000000=h at *
 --> h : ℝ;  b : r ≤ h;  h1 : 0 < 2.8 - h  ⊢ cell l h ≤ cell r r
 have h0:0<h:=by linarith
 have d0:0<par 2:=by linarith
 have r1:0<2.8-r:=by linarith
 have u:=(um F p.le b).1
 --> u : uu h ≤ uu r
 have u0:=uup F h
 --> u0 : 0 ≤ uu h
 have u1:0 ≤ uu h-par 0:=by linarith
 have u2:0 ≤ uu r-par 0:=by linarith
 unfold cell;/-> ⊢ gg 1 h + l * (uu h - par 0) * gg 0 h - h * gg 2 l / 2 - (4 + h * (par 2 + par 1 / (2.8 - h))) * gg 0 l - max 0 (4 - l * uu h) * gg 0 (2.8 - h) ≤ gg 1 r + r * (uu r - par 0) * gg 0 r - r * gg 2 r / 2 - (4 + r * (par 2 + par 1 / (2.8 - r))) * gg 0 r - max 0 (4 - r * uu r) * gg 0 (2.8 - r) -/ gcongr <;> first|exact (gp F _ _).le|exact gm F _ (by linarith)
lemma loc {a b:ℝ} (p:0<a) (q:0<b) (t:2.8 ≤ a+b):0 ≤ AA a+vv b*gg 0 a+(AA b+vv a*gg 0 b):=by
 wlog l:a ≤ b generalizing a b
 --> this : ∀ {a b : ℝ}, 0 < a → 0 < b → 2.8 ≤ a + b → a ≤ b → 0 ≤ AA a + vv b * gg 0 a + (AA b + vv a * gg 0 b)
 --> l : ¬a ≤ b
 · linarith [this q p (by linarith) (by linarith)]
 --> l : a ≤ b
 obtain ⟨e,z,d,_⟩:=F.2.2.2.1
 --> e : par 0 < 0;  z : 0 ≤ par 1;  d : 39e-3 ≤ par 2
 --> right✝ : 0 ≤ ∑ i ∈ range 30, gc i * rexp (-gk i * 1.4) * tl i
 have d0:0<par 2:=by linarith
 have hb:1.4 ≤ b:=by linarith
 have ga:=(gp F 0 a).le
 --> ga : 0 ≤ gg 0 a
 have gb:=(gp F 0 b).le
 --> gb : 0 ≤ gg 0 b
 have A:=afar F hb
 --> A : 0 ≤ AA b - (par 2 + par 1 / b) * gg 0 b
 have B:=mul_nonneg (vfar F hb) ga
 --> B : 0 ≤ (vv b + par 2 + par 1 / b) * gg 0 a
 rcases le_total 1.4 a with h|h
 --> h : 1.4 ≤ a
 · linear_combination A+B+afar F h+mul_nonneg (vfar F h) gb+mul_nonneg (sub_nonneg.2 (gm F 0 l)) (sub_nonneg.2 (div_le_div_of_nonneg_left z p l))
 --> h : a ≤ 1.4
 have r1:0<2.8-a:=by linarith
 have r2:2.8-a ≤ b:=by linarith
 have C:0 ≤ AA a-(par 2+par 1/(2.8-a))*gg 0 a-max 0 (4-a*uu a)/a*gg 0 (2.8-a):=
  (div_nonneg (near F p h) p.le).trans_eq (by unfold cell AA LL vv;generalize 2.8-a=w at r1 ⊢;field_simp;/-> w : ℝ;  r1 : 0 < w  ⊢ ((gg 1 a + a * (uu a - par 0) * gg 0 a) * 2 - a * gg 2 a) * w - gg 0 a * 2 * (4 * w + a * (par 2 * w + par 1)) - 2 * w * max 0 (4 - a * uu a) * gg 0 w = w * (gg 1 a * 2 - a * gg 2 a + gg 0 a * 2 * (a * uu a - 4 - a * par 0)) - a * gg 0 a * 2 * (par 2 * w + par 1) - 2 * w * max 0 (4 - a * uu a) * gg 0 w -/ ring)
 have D:par 1/b*gg 0 a ≤ par 1/(2.8-a)*gg 0 a:=by gcongr
 have E:-vv a*gg 0 b ≤ max 0 (4-a*uu a)/a*gg 0 (2.8-a):=
  mul_le_mul ((le_div_iff₀ p).2 (le_max_of_le_right (le_of_eq (by unfold vv;field_simp;ring)))) (gm F 0 r2) gb (by positivity)
 have H:0 ≤ (par 2+par 1/b)*gg 0 b:=by positivity
 linear_combination A+B+C+D+E+H
lemma oneE {f} (s:Sm f) (c:HasCompactSupport f) (i) {e} (h:0<e):∫x,YY e (x i)*f x^2 ≤ ∑k,(∫x,DD f i k x^2)/2:=by
 let A:=zz (-1.4)
 let B:=zz 1.4
 let g:=fun x=>gg 0 (rh e A x)+gg 0 (rh e B x)
 have g0 (x):0<g x:=add_pos (gp F _ _) (gp F _ _)
 have gc:Continuous g:=by fun_prop
 have c1 (A k):Continuous (p1 e A k):=by unfold p1;/-> ⊢ Continuous fun x => gg 1 (rh e A x) * (x.ofLp k - A.ofLp k) / rh e A x -/ fun_prop (disch:=exact fun _=>(rhp h _ _).ne')
 have c2 (A k):Continuous (p2 e A k):=by unfold p2;/-> ⊢ Continuous fun x => gg 1 (rh e A x) / rh e A x - (gg 2 (rh e A x) + gg 1 (rh e A x) / rh e A x) * ((x.ofLp k - A.ofLp k) / rh e A x) ^ 2 -/ fun_prop (disch:=exact fun _=>(rhp h _ _).ne')
 let u:=fun k (x:X)=>(p1 e A k (x i)+p1 e B k (x i))/g (x i)
 have uc (k):Continuous (u k):=Continuous.div (by fun_prop) (by fun_prop) fun _=>(g0 _).ne'
 have H (k):=barta (w:=fun x=>(p2 e A k (x i)+p2 e B k (x i))/g (x i)+u k x^2) s c i k (uc k) ((Continuous.div (by fun_prop) (by fun_prop) fun x:X=>(g0 (x i)).ne').add ((uc k).pow 2)) fun x=>
  (((pds h A x i k).2.fun_add (pds h B x i k).2).fun_div ((pds h A x i k).1.fun_add (pds h B x i k).1) (g0 _).ne').congr_deriv (by have:=g0 (x i);simp only [u,g,zero_smul,add_zero] at this ⊢;field_simp;/-> k : Fin 3;  x : X;  this : 0 < gg 0 (rh e A (x i)) + gg 0 (rh e B (x i))  ⊢ (p2 e A k (x i) + p2 e B k (x i)) * (gg 0 (rh e A (x i)) + gg 0 (rh e B (x i))) - (p1 e A k (x i) + p1 e B k (x i)) * (-p1 e A k (x i) + -p1 e B k (x i)) = (p2 e A k (x i) + p2 e B k (x i)) * (gg 0 (rh e A (x i)) + gg 0 (rh e B (x i))) + (p1 e A k (x i) + p1 e B k (x i)) ^ 2 -/ ring)
 --> H : ∀ (k : Fin 3), ∃ v, HI (fun x => ((p2 e A k (x i) + p2 e B k (x i)) / g (x i) + u k x ^ 2 - u k x ^ 2) * f x ^ 2) v ∧ v ≤ ∫ (x : X), DD f i k x ^ 2
 choose v v1 v2 using H
 --> v : Fin 3 → ℝ
 --> v1 : ∀ (k : Fin 3), HI (fun x => ((p2 e A k (x i) + p2 e B k (x i)) / g (x i) + u k x ^ 2 - u k x ^ 2) * f x ^ 2) (v k)
 --> v2 : ∀ (k : Fin 3), v k ≤ ∫ (x : X), DD f i k x ^ 2
 refine le_trans ((hi (sqI s.continuous c (by unfold YY vv;fun_prop (disch:=exact fun _=>(rhp h _ _).ne')))).le (HI.sum univ fun k _=>(v1 k).div 2) fun x=>?_) (sum_le_sum fun k _=>by linarith [v2 k])
 --> x : X
 --> ⊢ YY e (x i) * f x ^ 2 ≤ ∑ i_1, ((p2 e A i_1 (x i) + p2 e B i_1 (x i)) / g (x i) + u i_1 x ^ 2 - u i_1 x ^ 2) * f x ^ 2 / 2
 have L (A y:Space):2*LL (rh e A y) ≤ ∑k,p2 e A k y:=by
  have p:=rhp h A y
  --> p : 0 < rh e A y
  have a:‖y-A‖^2/rh e A y^2 ≤ 1:=by rw [div_le_one (by positivity),rh,sq_sqrt (by positivity)];/-> ⊢ ‖y - A‖ ^ 2 ≤ ‖y - A‖ ^ 2 + e -/ linarith
  have b:=mul_le_mul_of_nonneg_left a (add_pos (gp F 2 (rh e A y)) (div_pos (gp F 1 (rh e A y)) p)).le
  --> b : (gg 2 (rh e A y) + gg 1 (rh e A y) / rh e A y) * (‖y - A‖ ^ 2 / rh e A y ^ 2) ≤ (gg 2 (rh e A y) + gg 1 (rh e A y) / rh e A y) * 1
  simp only [ns,PiLp.sub_apply,LL,p2,Fin.sum_univ_three] at b ⊢;linear_combination b
 have R (A):‖x i-A‖ ≤ rh e A (x i):=le_sqrt_of_sq_le (by linarith)
 have d:‖A-B‖=2.8:=(sq_eq_sq₀ (norm_nonneg _) (by norm_num)).1 (by rw [zd];norm_num)
 have l:=loc F (rhp h A (x i)) (rhp h B (x i)) (by linarith [R A,R B,norm_sub_rev A (x i),norm_sub_le_norm_sub_add_norm_sub A (x i) B])
 --> l : 0 ≤ AA (rh e A (x i)) + vv (rh e B (x i)) * gg 0 (rh e A (x i)) + (AA (rh e B (x i)) + vv (rh e A (x i)) * gg 0 (rh e B (x i)))
 have y:YY e (x i) ≤ ((∑k,p2 e A k (x i))+∑k,p2 e B k (x i))/2/g (x i):=by
  rw [le_div_iff₀ (g0 _)];have a:=L A (x i);have b:=L B (x i)
  --> a : 2 * LL (rh e A (x i)) ≤ ∑ k, p2 e A k (x i);  b : 2 * LL (rh e B (x i)) ≤ ∑ k, p2 e B k (x i)
  --> ⊢ YY e (x i) * g (x i) ≤ (∑ k, p2 e A k (x i) + ∑ k, p2 e B k (x i)) / 2
  simp only [AA,YY,g,A,B] at l a b ⊢;linarith
 refine (mul_le_mul_of_nonneg_right y (sq_nonneg _)).trans_eq ?_
 --> ⊢ (∑ k, p2 e A k (x i) + ∑ k, p2 e B k (x i)) / 2 / g (x i) * f x ^ 2 = …
 simp only [Fin.sum_univ_three];/-> ⊢ (p2 e A 0 (x i) + p2 e A 1 (x i) + p2 e A 2 (x i) + (p2 e B 0 (x i) + p2 e B 1 (x i) + p2 e B 2 (x i))) / 2 / g (x i) * f x ^ 2 = ((p2 e A 0 (x i) + p2 e B 0 (x i)) / g (x i) + u 0 x ^ 2 - u 0 x ^ 2) * f x ^ 2 / 2 + ((p2 e A 1 (x i) + p2 e B 1 (x i)) / g (x i) + u 1 x ^ 2 - u 1 x ^ 2) * f x ^ 2 / 2 + ((p2 e A 2 (x i) + p2 e B 2 (x i)) / g (x i) + u 2 x ^ 2 - u 2 x ^ 2) * f x ^ 2 / 2 -/ ring
lemma oneZ {f} (s:Sm f) (c:HasCompactSupport f) (i):∃v,HI (fun x=>YY 0 (x i)*f x^2) v∧v ≤ ∑k,(∫x,DD f i k x^2)/2:=by
 have cf:=s.continuous
 --> cf : Continuous f
 have ae (A):∀ᵐx:X,0<‖x i-A‖:=(Measure.ae_eval_ne (fun _:Fin 6=>(volume:Measure Space)) i A).mono fun x h=>norm_pos_iff.2 (sub_ne_zero.2 h)
 have H (A):(∀e,Integrable fun x=>vv (rh (e^2) A (x i))*f x^2)∧Continuous fun e=>∫x,vv (rh (e^2) A (x i))*f x^2:=by
  have I:=((hi (sqI (w:=fun _=>uu 0) cf c continuous_const)).add ((hi (domI cf c (one (fun y=>1/‖y-A‖) i (fun _=>GI one_pos 0) fun _=>GV one_pos 0 A).1)).mul 4)).1
  --> I : Integrable (fun x => uu 0 * f x ^ 2 + 4 * (1 / ‖x i - A‖ * f x ^ 2)) volume
  have m (e:ℝ):AEStronglyMeasurable (fun x=>vv (rh (e^2) A (x i))*f x^2) volume:=Measurable.aestronglyMeasurable (by unfold vv;/-> e : ℝ  ⊢ Measurable fun x => (uu (rh (e ^ 2) A (x i)) - 4 / rh (e ^ 2) A (x i)) * f x ^ 2 -/ fun_prop)
  have b (e:ℝ):∀ᵐx:X,‖vv (rh (e^2) A (x i))*f x^2‖ ≤ uu 0*f x^2+4*(1/‖x i-A‖*f x^2):=(ae A).mono fun x p=>by
   --> e : ℝ;  x : X;  p : 0 < ‖x i - A‖
   --> ⊢ ‖vv (rh (e ^ 2) A (x i)) * f x ^ 2‖ ≤ uu 0 * f x ^ 2 + 4 * (1 / ‖x i - A‖ * f x ^ 2)
   have r:‖x i-A‖ ≤ rh (e^2) A (x i):=le_sqrt_of_sq_le (by nlinarith)
   have q:=p.trans_le r
   --> q : 0 < rh (e ^ 2) A (x i)
   have:|vv (rh (e^2) A (x i))| ≤ uu 0+4/‖x i-A‖:=(abs_sub _ _).trans (by rw [abs_of_nonneg (uup F _),abs_of_pos (by positivity)];/-> ⊢ uu (rh (e ^ 2) A (x i)) + 4 / rh (e ^ 2) A (x i) ≤ uu 0 + 4 / ‖x i - A‖ -/ exact add_le_add (um F le_rfl q.le).1 (by gcongr))
   rw [norm_eq_abs,abs_mul,abs_sq];/-> ⊢ |vv (rh (e ^ 2) A (x i))| * f x ^ 2 ≤ uu 0 * f x ^ 2 + 4 * (1 / ‖x i - A‖ * f x ^ 2) -/ linear_combination f x^2*this
  exact ⟨fun e=>I.mono' (m e) (b e),continuous_of_dominated m b I ((ae A).mono fun x p=>by unfold vv rh;/-> x : X;  p : 0 < ‖x i - A‖  ⊢ Continuous fun x_1 => (uu √(‖x i - A‖ ^ 2 + x_1 ^ 2) - 4 / √(‖x i - A‖ ^ 2 + x_1 ^ 2)) * f x ^ 2 -/ fun_prop (disch:=intro _;/-> x✝ : ℝ  ⊢ √(‖x i - A‖ ^ 2 + x✝ ^ 2) ≠ 0 -/ positivity))⟩
 have J (e:ℝ):=(((hi (sqI (w:=fun _=>par 0) cf c continuous_const)).sub (hi ((H (zz (-1.4))).1 e))).sub (hi ((H (zz 1.4)).1 e))).cg (g:=fun x=>YY (e^2) (x i)*f x^2) (fun x=>by simp only [YY,sub_mul]) rfl
 --> J : ∀ (e : ℝ), HI (fun x => YY (e ^ 2) (x i) * f x ^ 2) (((∫ (x : X), par 0 * f x ^ 2) - ∫ (x : X), vv (rh (e ^ 2) (zz (-1.4)) (x i)) * f x ^ 2) - ∫ (x : X), vv (rh (e ^ 2) (zz 1.4) (x i)) * f x ^ 2)
 have C:Continuous fun e=>∫x,YY (e^2) (x i)*f x^2:=((continuous_const.sub (H _).2).sub (H _).2).congr fun e=>(J e).2.symm
 refine ⟨_,hi (by simpa using (J 0).1),?_⟩
 --> ⊢ ∫ (x : X), YY 0 (x i) * f x ^ 2 ≤ ∑ k, (∫ (x : X), DD f i k x ^ 2) / 2
 simpa using le_of_tendsto (C.continuousWithinAt (s:=Set.Ioi 0) (x:=0)) (eventually_nhdsWithin_of_forall fun e h=>oneE F s c i (pow_pos h 2))
lemma ons (x:X):0 ≤ (∑i,∑j,ww ‖x i-x j‖)-2*(∑i,(uu ‖x i-zz (-1.4)‖+uu ‖x i-zz 1.4‖))+2*cc 0+2*cc 2.8:=by
 let Z:=![zz (-1.4),zz 1.4]
 have H (m) (h:m∈range 3):0 ≤ kw m*((∑i,∑j,ov (kb m) (kb m) (‖x i-x j‖^2))-2*kq m*(∑i,∑j,ov (kb m) (ke m) (‖x i-Z j‖^2))+kq m^2*∑i,∑j,ov (ke m) (ke m) (‖Z i-Z j‖^2)):=by
  obtain ⟨a,b,c,d⟩:=F.2.1 m (by simpa using h)
  --> a : 0 < kb m;  b : 0 < kw m;  c : 0 < ke m;  d : 0 < kq m
  have Q {n l} {a b:ℝ} (p:0<a) (q:0<b) (A:Fin n→Space) (B:Fin l→Space):=HI.sum univ fun i _=>HI.sum univ fun j _=>GO p q (A i) (B j)
  --> Q : ∀ {n l : ℕ} {a b : ℝ}, 0 < a → 0 < b → ∀ (A : Fin n → Space) (B : Fin l → Space), HI (fun x => ∑ i, ∑ i_1, G a (A i) x * G b (B i_1) x) (∑ i, ∑ i_1, ov a b (‖A i - B i_1‖ ^ 2))
  rw [←(((Q a a x x).sub ((Q a c x Z).mul (2*kq m))).add ((Q c c Z Z).mul (kq m^2))).2]
  --> ⊢ 0 ≤ kw m * ∫ (x_1 : Space), (fun x_2 => ∑ i, ∑ i_1, G (kb m) (x i) x_2 * G (kb m) (x i_1) x_2 - 2 * kq m * ∑ i, ∑ i_1, G (kb m) (x i) x_2 * G (ke m) (Z i_1) x_2 + kq m ^ 2 * ∑ i, ∑ i_1, G (ke m) (Z i) x_2 * G (ke m) (Z i_1) x_2) x_1
  refine mul_nonneg b.le (integral_nonneg fun y=>?_)
  --> y : Space
  --> ⊢ 0 y ≤ ∑ i, ∑ i_1, G (kb m) (x i) y * G (kb m) (x i_1) y - 2 * kq m * ∑ i, ∑ i_1, G (kb m) (x i) y * G (ke m) (Z i_1) y + kq m ^ 2 * ∑ i, ∑ i_1, G (ke m) (Z i) y * G (ke m) (Z i_1) y
  simp only [←sum_mul_sum,Pi.zero_apply]
  --> ⊢ 0 ≤ (∑ i, G (kb m) (x i) y) * ∑ i, G (kb m) (x i) y - 2 * kq m * ((∑ i, G (kb m) (x i) y) * ∑ j, G (ke m) (Z j) y) + kq m ^ 2 * ((∑ j, G (ke m) (Z j) y) * ∑ j, G (ke m) (Z j) y)
  linear_combination sq_nonneg ((∑i,G (kb m) (x i) y)-kq m*∑i,G (ke m) (Z i) y)
 refine (sum_nonneg H).trans_eq ?_
 --> ⊢ ∑ i ∈ range 3, kw i * (∑ i_1, ∑ j, ov (kb i) (kb i) (‖x i_1 - x j‖ ^ 2) - 2 * kq i * ∑ i_1, ∑ j, ov (kb i) (ke i) (‖x i_1 - Z j‖ ^ 2) + kq i ^ 2 * ∑ i_1, ∑ j, ov (ke i) (ke i) (‖Z i_1 - Z j‖ ^ 2)) = …
 simp only [ww,uu,cc,sum_range_succ,sum_range_zero,zero_add,Fin.sum_univ_two,Z,Matrix.cons_val_zero,Matrix.cons_val_one,zd,sum_add_distrib,←mul_sum]
 norm_num;ring
lemma lower {f} (h:states.IsState f):-40.8797 ≤ states.energy f:=by
 obtain ⟨s,c,_,n⟩:=h
 --> s : ContDiff ℝ (↑⊤) f;  c : HasCompactSupport f;  left✝ : states.Allowed f
 --> n : ∫ (x : Fin 6 → Space), f x ^ 2 = 1
 have cf:=s.continuous
 --> cf : Continuous f
 have g:=fun _:Fin 6=>GI one_pos 0
 --> g : ∀ (x : Fin 6), HI (G 1 0) (√(π / 1) ^ 3)
 have gv:=(((GV one_pos 0 (zz (-1.4))).mul 4).add ((GV one_pos 0 (zz 1.4)).mul 4)).cg (g:=fun x=>vn x*G 1 0 x) (fun x=>by simp only [vn,add_mul,mul_assoc]) rfl
 --> gv : HI (fun x => vn x * G 1 0 x) (4 * (√(π / 1) ^ 3 * co 1 (‖0 - zz (-1.4)‖ ^ 2)) + 4 * (√(π / 1) ^ 3 * co 1 (‖0 - zz 1.4‖ ^ 2)))
 have I:=domI cf c (VI (HI.pi g) (fun i=>one vn i g fun _=>gv) fun i j n=>two i j n g (GR one_pos one_pos 0 0)).1
 --> I : Integrable (fun x => V x * f x ^ 2) volume
 rw [En,((HI.sum univ fun i _=>HI.sum univ fun k _=>(hi (kinI s c i k)).div 2).add (hi I)).2]
 --> ⊢ -40.8797 ≤ ∑ i, ∑ i_1, (∫ (x : X), DD f i i_1 x ^ 2) / 2 + ∫ (x : X), V x * f x ^ 2
 choose v v1 v2 using oneZ F s c
 --> v : Fin 6 → ℝ;  v1 : ∀ (i : Fin 6), HI (fun x => YY 0 (x i) * f x ^ 2) (v i)
 --> v2 : ∀ (i : Fin 6), v i ≤ ∑ k, (∫ (x : X), DD f i k x ^ 2) / 2
 have N:HI (fun x=>f x^2) 1:=⟨integrable_of_integral_eq_one n,n⟩
 have J:=(N.mul (6*par 0-3*ww 0-cc 0-cc 2.8+40/7)).sub (HI.sum univ fun i _=>v1 i)
 --> J : HI (fun x => (6 * par 0 - 3 * ww 0 - cc 0 - cc 2.8 + 40 / 7) * f x ^ 2 - ∑ i, YY 0 (x i) * f x ^ 2) ((6 * par 0 - 3 * ww 0 - cc 0 - cc 2.8 + 40 / 7) * 1 - ∑ i, v i)
 have ae:∀ᵐx:X,∀i j,j < i→ww ‖x i-x j‖ ≤ 1/‖x i-x j‖:=by
  simp only [ae_all_iff];intro i j l
  --> i j : Fin 6;  l : j < i  ⊢ ∀ᵐ (a : X), ww ‖a i - a j‖ ≤ 1 / ‖a i - a j‖
  exact (aen ((LinearMap.proj i:X→ₗ[ℝ]Space)-LinearMap.proj j) (ee i 0) (by simp [ee,l.ne])).mono fun x h=>wle F (norm_pos_iff.2 h)
 have K:=integral_mono_ae J.1 I (ae.mono fun x h=>by
  --> x : X;  h : ∀ (i j : Fin 6), j < i → ww ‖x i - x j‖ ≤ 1 / ‖x i - x j‖
  --> ⊢ (fun x => (6 * par 0 - 3 * ww 0 - cc 0 - cc 2.8 + 40 / 7) * f x ^ 2 - ∑ i, YY 0 (x i) * f x ^ 2) x ≤ (fun x => V x * f x ^ 2) x
  simp only [←sum_mul,←sub_mul];refine mul_le_mul_of_nonneg_right ?_ (sq_nonneg _)
  --> ⊢ 6 * par 0 - 3 * ww 0 - cc 0 - cc 2.8 + 40 / 7 - ∑ i, YY 0 (x i) ≤ V x
  have a (i j):ww ‖x i-x j‖ ≤ (if j < i then 1/‖x i-x j‖ else 0)+(if i<j then 1/‖x j-x i‖ else 0)+(if i=j then ww 0 else 0):=by
   rcases lt_trichotomy i j with l|l|l
   --> l : i < j
   · simpa [l,l.ne,l.not_gt,norm_sub_rev (x i)] using h j i l
   --> l : i = j
   · simp [l]
   --> l : j < i
   · simpa [l,l.ne',l.not_gt] using h i j l
  have b:=sum_le_sum (s:=univ) fun i _=>sum_le_sum (s:=univ) fun j _=>a i j
  --> b : ∑ i, ∑ i_1, ww ‖x i - x i_1‖ ≤ ∑ i, ∑ i_1, (((if i_1 < i then 1 / ‖x i - x i_1‖ else 0) + if i < i_1 then 1 / ‖x i_1 - x i‖ else 0) + if i = i_1 then ww 0 else 0)
  have e:=sum_comm (s:=univ) (t:=univ) (f:=fun i j=>if i<j then 1/‖x j-x i‖ else 0)
  --> e : (∑ x_1, ∑ y, if x_1 < y then 1 / ‖x y - x x_1‖ else 0) = ∑ y, ∑ x_1, if x_1 < y then 1 / ‖x y - x x_1‖ else 0
  have o:=ons F x
  --> o : 0 ≤ ∑ i, ∑ j, ww ‖x i - x j‖ - 2 * ∑ i, (uu ‖x i - zz (-1.4)‖ + uu ‖x i - zz 1.4‖) + 2 * cc 0 + 2 * cc 2.8
  have y (y):YY 0 y=par 0-(uu ‖y-zz (-1.4)‖+uu ‖y-zz 1.4‖)+vn y:=by simp only [YY,vv,rh,vn,add_zero,sqrt_sq (norm_nonneg _)];/-> ⊢ par 0 - (uu ‖y - zz (-1.4)‖ - 4 / ‖y - zz (-1.4)‖) - (uu ‖y - zz 1.4‖ - 4 / ‖y - zz 1.4‖) = … + (4 * (1 / ‖y - zz (-1.4)‖) + 4 * (1 / ‖y - zz 1.4‖)) -/ ring
  simp only [V,y,sum_add_distrib,sum_sub_distrib,sum_ite_eq,mem_univ,if_true,Fin.sum_const,nsmul_eq_mul,Nat.cast_ofNat] at b o ⊢
  --> b : ∑ i, ∑ i_1, ww ‖x i - x i_1‖ ≤ ((∑ x_1, ∑ x_2, if x_2 < x_1 then 1 / ‖x x_1 - x x_2‖ else 0) + ∑ x_1, ∑ x_2, if x_1 < x_2 then 1 / ‖x x_2 - x x_1‖ else 0) + 6 * ww 0
  --> o : 0 ≤ ∑ i, ∑ j, ww ‖x i - x j‖ - 2 * (∑ x_1, uu ‖x x_1 - zz (-1.4)‖ + ∑ x_1, uu ‖x x_1 - zz 1.4‖) + 2 * cc 0 + 2 * cc 2.8
  --> ⊢ … - (6 * par 0 - (∑ x_1, uu ‖x x_1 - zz (-1.4)‖ + ∑ x_1, uu ‖x x_1 - zz 1.4‖) + ∑ x_1, vn (x x_1)) ≤ (∑ x_1, ∑ j, if j < x_1 then 1 / ‖x x_1 - x j‖ else 0) - ∑ x_1, vn (x x_1) + 40 / 7
  linarith)
 --> K : ∫ (x : Fin 6 → Space), (6 * par 0 - 3 * ww 0 - cc 0 - cc 2.8 + 40 / 7) * f x ^ 2 - ∑ i, YY 0 (x i) * f x ^ 2 ≤ ∫ (x : Fin 6 → Space), V x * f x ^ 2
 rw [J.2] at K
 --> K : (6 * par 0 - 3 * ww 0 - cc 0 - cc 2.8 + 40 / 7) * 1 - ∑ i, v i ≤ ∫ (x : Fin 6 → Space), V x * f x ^ 2
 linarith [sum_le_sum (s:=univ) fun i _=>v2 i,F.2.2.2.2.2.2.2.2.1]
end
theorem main : Facts → Claim (-40.8797) ∧ ¬Claim (-27.66981) := by
 intro F
 --> F : Facts
 have L:(-40.8797:ℝ)∈lowerBounds {E|∃ψ:Fin 2→X→ℝ,∀c:Fin 2→ℝ,∑a,c a^2=1→states.IsState (∑a,c a • ψ a)∧states.energy (∑a,c a • ψ a) ≤ E}:=by
  rintro E ⟨p,h⟩
  --> E : ℝ;  p : Fin 2 → X → ℝ
  --> h : ∀ (c : Fin 2 → ℝ), ∑ a, c a ^ 2 = 1 → states.IsState (∑ a, c a • p a) ∧ states.energy (∑ a, c a • p a) ≤ E
  --> ⊢ -40.8797 ≤ E
  have k:=h ![1,0] (by simp)
  --> k : states.IsState (∑ a, ![1, 0] a • p a) ∧ states.energy (∑ a, ![1, 0] a • p a) ≤ E
  exact (lower F k.1).trans k.2
 have U:quantity ≤  -27.66982:=csInf_le ⟨_,L⟩ (upper F)
 exact ⟨le_csInf ⟨_,upper F⟩ L,fun h=>by unfold Claim at h;/-> h : -27.66981 ≤ quantity  ⊢ False -/ linarith⟩
end
```
